# BNH₅⁺ with bosons: bounds proved in Lean

## Problem

I want rigorous lower and upper bounds on the lowest energy, in hartree, that the following system would have if its 16 electrons were spinless bosons of the same mass and charge: the ion BNH₅⁺ (SMILES B[NH3+]). The lowest energy is the infimum of the spectrum, whether or not the particles stay together. The nuclei are fixed. The Hamiltonian is the nonrelativistic Coulomb one for point charges, with no other interaction. Energies include the repulsion of the fixed nuclei. The Lean file below gives their positions in bohr, and the masses in electron masses.

## Result

The exact value is between -171.6889 and -135.5431. The bounds differ by 21% of the size of the lower one.

## The claim in Lean 4

```lean
import Mathlib

open MeasureTheory

abbrev Space := EuclideanSpace ℝ (Fin 3)

/-- `N` quantum particles: their masses, their potential energy, and a condition on their wave function. -/
structure Particles (N : ℕ) where
  mass : Fin N → ℝ
  potential : (Fin N → Space) → ℝ
  Allowed : ((Fin N → Space) → ℝ) → Prop

def Particles.IsState {N : ℕ} (S : Particles N) (ψ : (Fin N → Space) → ℝ) : Prop :=
  ContDiff ℝ (⊤ : ℕ∞) ψ ∧ HasCompactSupport ψ ∧ S.Allowed ψ ∧ ∫ x, ψ x ^ 2 = 1

noncomputable def kinetic {N : ℕ} (mass : Fin N → ℝ) (ψ : (Fin N → Space) → ℝ)
    (x : Fin N → Space) : ℝ :=
  ∑ i, ∑ k, fderiv ℝ ψ x (Pi.single i (EuclideanSpace.single k 1)) ^ 2 / (2 * mass i)

noncomputable def Particles.energy {N : ℕ} (S : Particles N) (ψ : (Fin N → Space) → ℝ) : ℝ :=
  ∫ x, (kinetic S.mass ψ x + S.potential x * ψ x ^ 2)

noncomputable def Particles.groundEnergy {N : ℕ} (S : Particles N) : ℝ :=
  sInf (S.energy '' {ψ | S.IsState ψ})

/-- The Pauli principle for electrons, of which the first `up` have spin up and the rest spin down. -/
def Pauli {N : ℕ} (up : ℕ) (ψ : (Fin N → Space) → ℝ) : Prop :=
  ∀ i j : Fin N, i ≠ j → (i.val < up ↔ j.val < up) → ∀ x, ψ (x ∘ Equiv.swap i j) = -ψ x

/-- The Coulomb energy of electrons at `x`, among nuclei given as (charge, position). -/
noncomputable def coulomb {N : ℕ} (nuclei : List (ℝ × Space)) (x : Fin N → Space) : ℝ :=
  ∑ i, ((∑ j ∈ Finset.Iio i, 1 / ‖x i - x j‖) - (nuclei.map fun n => n.1 / ‖x i - n.2‖).sum)

/-- The Coulomb repulsion of the nuclei, with each pair counted once. -/
noncomputable def nuclearRepulsion : List (ℝ × Space) → ℝ
  | [] => 0
  | n :: rest => (rest.map fun m => n.1 * m.1 / ‖n.2 - m.2‖).sum + nuclearRepulsion rest

/-- `N` electrons, `up` of them with spin up, among fixed nuclei. -/
noncomputable def molecule (N up : ℕ) (nuclei : List (ℝ × Space)) : Particles N where
  mass _ := 1
  potential x := coulomb nuclei x + nuclearRepulsion nuclei
  Allowed := Pauli up

/-- The same particles, with a further condition on their wave function. -/
def Particles.restrict {N : ℕ} (S : Particles N) (P : ((Fin N → Space) → ℝ) → Prop) : Particles N :=
  { S with Allowed := fun ψ => S.Allowed ψ ∧ P ψ }

/-- The same particles, with `V` added to their potential energy. -/
def Particles.perturb {N : ℕ} (S : Particles N) (V : (Fin N → Space) → ℝ) : Particles N :=
  { S with potential := fun x => S.potential x + V x }

/-- The energy levels, by the min-max principle. They are counted from 0, with multiplicity. -/
noncomputable def Particles.level {N : ℕ} (S : Particles N) (k : ℕ) : ℝ :=
  sInf {E | ∃ ψ : Fin (k + 1) → (Fin N → Space) → ℝ, ∀ c : Fin (k + 1) → ℝ, ∑ a, c a ^ 2 = 1 →
    S.IsState (∑ a, c a • ψ a) ∧ S.energy (∑ a, c a • ψ a) ≤ E}

noncomputable def mean {N : ℕ} (f ψ : (Fin N → Space) → ℝ) : ℝ :=
  ∫ x, f x * ψ x ^ 2

/-- The value of `A` in the ground state, or its least value if there are several: the lower limit of
`A ψ` as the energy of `ψ` tends to the lowest. -/
noncomputable def Particles.groundValue {N : ℕ} (S : Particles N) (A : ((Fin N → Space) → ℝ) → ℝ) : ℝ :=
  sSup {a | ∃ ε > 0, ∀ ψ, S.IsState ψ → S.energy ψ ≤ S.groundEnergy + ε → a ≤ A ψ}

/-- Moving point charges, among any fixed nuclei. Particles with the same label are identical and have
the same spin projection. They are bosons if that label is in `bosons`, and otherwise fermions. -/
noncomputable def moving (N : ℕ) (mass charge : Fin N → ℝ) (label : Fin N → ℕ) (bosons : List ℕ)
    (fixed : List (ℝ × Space)) : Particles N where
  mass := mass
  potential x := (∑ i, ((∑ j ∈ Finset.Iio i, charge i * charge j / ‖x i - x j‖) +
    (fixed.map fun n => charge i * n.1 / ‖x i - n.2‖).sum)) + nuclearRepulsion fixed
  Allowed ψ := ∀ i j, i ≠ j → label i = label j →
    ∀ x, ψ (x ∘ Equiv.swap i j) = if label i ∈ bosons then ψ x else -ψ x

noncomputable def nuclei : List (ℝ × Space) :=
  [(5, !₂[0.013, 0.005, -1.743]), (7, !₂[0.009, 0.017, 1.194]), (1, !₂[-0.008, -2.036, -2.667]),
   (1, !₂[-0.01, 2.006, -2.747]), (1, !₂[1.305, -1.243, 1.932]), (1, !₂[-1.726, -0.625, 1.832]),
   (1, !₂[0.311, 1.756, 2.01])]

noncomputable def particles : Particles 16 :=
  moving 16
    (mass := ![1, 1, 1, 1, 1, 1, 1, 1, 1, 1, 1, 1, 1, 1, 1, 1])
    (charge := ![-1, -1, -1, -1, -1, -1, -1, -1, -1, -1, -1, -1, -1, -1, -1, -1])
    (label := ![0, 0, 0, 0, 0, 0, 0, 0, 0, 0, 0, 0, 0, 0, 0, 0])
    (bosons := [0]) (fixed := nuclei)

noncomputable def quantity : ℝ :=
  particles.groundEnergy

def Claim (bound : ℝ) : Prop :=
  bound ≤ quantity
```

## Numerical facts

These assertions were checked in ball arithmetic. The proof assumes them, as the proposition `Facts` about exact real numbers, with their definitions in the namespace `Numerics`. A body of `...` stands for an array in the certificate.

```python
bits = 64
def nu() -> Nat: ...
def np() -> Nat: ...
def nb() -> Nat: ...
def nt() -> Nat: ...
def en() -> Real: ...
def p0() -> Real: ...
def lo() -> Real: ...
def hi() -> Real: ...
def ua(i: Nat) -> Real: ...
def pa(i: Nat) -> Real: ...
def pc(i: Nat) -> Real: ...
def bs(i: Nat) -> Real: ...
def bc(i: Nat) -> Real: ...
def tx(i: Nat) -> Real: ...
def ty(i: Nat) -> Real: ...
def tz(i: Nat) -> Real: ...
def th(i: Nat) -> Real: ...
def ts(i: Nat) -> Real: ...
def uR(i: Nat, j: Nat) -> Real: ...
def uc(i: Nat, j: Nat) -> Real: ...
def pR(i: Nat, j: Nat) -> Real: ...
def bR(i: Nat, j: Nat) -> Real: ...
def ch(i: Nat) -> Nat: ...
def sel(x: Real, y: Real, z: Real, i: Nat) -> Real:
    return x if i == 0 else y if i == 1 else z
@table(7,3)
def nR(k: Nat, i: Nat) -> Real:
    return sel(0.013,0.005,-1.743,i) if k == 0 else sel(0.009,0.017,1.194,i) if k == 1 else sel(-0.008,-2.036,-2.667,i) if k == 2 else sel(-0.01,2.006,-2.747,i) if k == 3 else sel(1.305,-1.243,1.932,i) if k == 4 else sel(-1.726,-0.625,1.832,i) if k == 5 else sel(0.311,1.756,2.01,i)
def nZ(k: Nat) -> Real:
    return 5 if k == 0 else 7 if k == 1 else 1
def BB(n: Nat, s: Real, q: Real) -> Real:
    return 2/sqrt(pi*s)*boys(n,q/s)/s**n
EN = sum(sum(nZ(i)*nZ(j)/sqrt(sum((nR(j,k)-nR(i,k))**2 for k in range(3))) for j in range(i)) for i in range(7))
def uq(a: Nat, b: Nat) -> Real:
    return sum((uR(a,k)-uR(b,k))**2 for k in range(3))
@table(nu(),nu())
def uS(a: Nat, b: Nat) -> Real:
    return exp(-uq(a,b)/(ua(a)+ua(b)))/sqrt(pi*(ua(a)+ua(b)))**3
@table(nu(),nu())
def us(a: Nat, b: Nat) -> Real:
    return ua(a)*ua(b)/(ua(a)+ua(b))
@table(nu(),nu(),3)
def uP(a: Nat, b: Nat, k: Nat) -> Real:
    return (ua(b)*uR(a,k)+ua(a)*uR(b,k))/(ua(a)+ua(b))
@table(nu(),nu(),nu(),nu())
def uG(a: Nat, b: Nat, c: Nat, d: Nat) -> Real:
    return BB(0,us(a,b)+us(c,d),sum((uP(a,b,k)-uP(c,d,k))**2 for k in range(3)))
@table(16)
def uN(i: Nat) -> Real:
    return sum(uc(i,a)*uc(i,b)*uS(a,b) for a in range(nu()) for b in range(nu()))
@table(16,nu(),nu())
def uD(i: Nat, a: Nat, b: Nat) -> Real:
    return (uc(i,a)/sqrt(uN(i)))*(uc(i,b)/sqrt(uN(i)))*uS(a,b)
@table(16,nu(),nu())
def uJ(i: Nat, a: Nat, b: Nat) -> Real:
    return sum(uD(i,c,d)*uG(c,d,a,b) for c in range(nu()) for d in range(nu()))
def uT(i: Nat) -> Real:
    return sum(uD(i,a,b)*(6/(ua(a)+ua(b))-4*uq(a,b)/(ua(a)+ua(b))**2) for a in range(nu()) for b in range(nu()))
def uV(i: Nat, n: Nat) -> Real:
    return sum(uD(i,a,b)*BB(0,us(a,b),sum((uP(a,b,k)-nR(n,k))**2 for k in range(3))) for a in range(nu()) for b in range(nu()))
def uW(i: Nat, j: Nat) -> Real:
    return sum(uD(j,a,b)*uJ(i,a,b) for a in range(nu()) for b in range(nu()))
assert all(0 < ua(a) for a in range(nu()))
assert all(0 < uN(i) for i in range(16))
assert show(sum(uT(i)/2+(sum(uW(i,j) for j in range(i))-sum(nZ(n)*uV(i,n) for n in range(7))) for i in range(16))+EN) < hi()
def vR(k: Nat, i: Nat) -> Real:
    return nR(k,i) if k < 7 else bR(k-7,i)
def vc(k: Nat) -> Real:
    return -nZ(k) if k < 7 else bc(k-7)
dl2 = 0.00000000000025
@table(np(),3)
def pcn(k: Nat, n: Nat) -> Real:
    return pc(k)*pa(k)**n
def vs(s: Real, k: Nat) -> Real:
    return dl2 if k < 7 else s+bs(k-7)
def br(n: Nat, x: Real, E: Real) -> Real:
    return erf(sqrt(x))*sqrt(pi)/2/sqrt(x) if n == 0 else ((2*real(n)-1)*br(n-1,x,E)-E)/(2*x)
def BF(n: Nat, s: Real, q: Real) -> Real:
    x = q/s
    return 2/sqrt(pi*s)*(boys(n,x) if 20000*x < 1 else br(n,x,exp(-x)))/s**n
def cl(t: Nat) -> Nat: ...
def tm(t: Nat) -> Nat: ...
def mP(t: Nat) -> Nat: ...
def mV(t: Nat) -> Nat: ...
def iP(t: Nat, k: Nat) -> Nat: ...
def iV(t: Nat, k: Nat) -> Nat: ...
def jP(t: Nat, k: Nat) -> Nat: ...
def jV(t: Nat, k: Nat) -> Nat: ...
def fV(s: Real, k: Nat, n: Nat, q: Real) -> Real:
    return vc(k)*BF(n,vs(s,k),q)
def eV(s: Real, k: Nat, l: Real, u: Real) -> Real:
    return abs(vc(k))*BF(3,vs(s,k),l)
def fP(k: Nat, n: Nat, q: Real) -> Real:
    return pc(k)*pa(k)**n*exp(-pa(k)*q)
def eP(k: Nat, l: Real, u: Real) -> Real:
    return abs(pc(k))*pa(k)**3*exp(-pa(k)*l)
kap = 0.999864
def fL(k: Nat, n: Nat, q: Real) -> Real:
    return fP(k,n,q)*(kap*pa(k))*(3+2*real(n)-2*pa(k)*q)
def eL(k: Nat, l: Real, u: Real) -> Real:
    return eP(k,l,u)*(kap*pa(k))*max(abs(9-2*pa(k)*u),abs(9-2*pa(k)*l))
def cell(x: Real, y: Real, z: Real, h: Real, s: Real, t: Nat, m: Nat) -> Real:
    @table(np()-mP(t),3)
    def dPf(k: Nat, i: Nat) -> Real:
        return sel(x,y,z,i)-pR(iP(t,mP(t)+k),i)
    @table(np()-mP(t))
    def qPf(k: Nat) -> Real:
        return sum(dPf(k,i)**2 for i in range(3))
    @table(np()-mP(t))
    def aPf(k: Nat) -> Real:
        return 2*h*sum(abs(dPf(k,i)) for i in range(3))
    @table(np()-mP(t))
    def lPf(k: Nat) -> Real:
        return max(0,qPf(k)-aPf(k))
    @table(np()-mP(t))
    def xqf(k: Nat) -> Real:
        return exp(-pa(iP(t,mP(t)+k))*qPf(k))
    @table(np()-mP(t))
    def xlf(k: Nat) -> Real:
        return eP(iP(t,mP(t)+k),lPf(k),0)
    bPf = 3*h**2
    @table(np()-mP(t),3)
    def wPf(k: Nat, n: Nat) -> Real:
        return pcn(iP(t,mP(t)+k),n)*xqf(k)
    vPf = 0+sum(wPf(k,0) for k in range(np()-mP(t)))
    @table(3)
    def gPf(i: Nat) -> Real:
        return -2*sum(wPf(k,1)*dPf(k,i) for k in range(np()-mP(t)))
    @table(3,3)
    def HPf(i: Nat, j: Nat) -> Real:
        return 2*sum(wPf(k,2)*dPf(k,i)*dPf(k,j) for k in range(np()-mP(t)))-(sum(wPf(k,1) for k in range(np()-mP(t))) if i == j else 0)
    EPf = sum(abs(wPf(k,2))/2*((2*aPf(k)+bPf)*bPf)+xlf(k)*(aPf(k)+bPf)**3/6 for k in range(np()-mP(t)))
    @table(np()-mP(t),3)
    def wLf(k: Nat, n: Nat) -> Real:
        return wPf(k,n)*(kap*pa(iP(t,mP(t)+k)))*(3+2*real(n)-2*pa(iP(t,mP(t)+k))*qPf(k))
    vLf = 0+sum(wLf(k,0) for k in range(np()-mP(t)))
    @table(3)
    def gLf(i: Nat) -> Real:
        return -2*sum(wLf(k,1)*dPf(k,i) for k in range(np()-mP(t)))
    @table(3,3)
    def HLf(i: Nat, j: Nat) -> Real:
        return 2*sum(wLf(k,2)*dPf(k,i)*dPf(k,j) for k in range(np()-mP(t)))-(sum(wLf(k,1) for k in range(np()-mP(t))) if i == j else 0)
    ELf = sum(abs(wLf(k,2))/2*((2*aPf(k)+bPf)*bPf)+(xlf(k)*(kap*pa(iP(t,mP(t)+k)))*max(abs(9-2*pa(iP(t,mP(t)+k))*(qPf(k)+aPf(k)+bPf)),abs(9-2*pa(iP(t,mP(t)+k))*lPf(k))))*(aPf(k)+bPf)**3/6 for k in range(np()-mP(t)))
    @table(7+nb()-mV(t),3)
    def dVf(k: Nat, i: Nat) -> Real:
        return sel(x,y,z,i)-vR(iV(t,mV(t)+k),i)
    @table(7+nb()-mV(t))
    def qVf(k: Nat) -> Real:
        return sum(dVf(k,i)**2 for i in range(3))
    @table(7+nb()-mV(t))
    def aVf(k: Nat) -> Real:
        return 2*h*sum(abs(dVf(k,i)) for i in range(3))
    @table(7+nb()-mV(t))
    def lVf(k: Nat) -> Real:
        return max(0,qVf(k)-aVf(k))
    bVf = 3*h**2
    @table(7+nb()-mV(t),3)
    def wVf(k: Nat, n: Nat) -> Real:
        return fV(s,iV(t,mV(t)+k),n,qVf(k))
    vVf = 0+sum(wVf(k,0) for k in range(7+nb()-mV(t)))
    @table(3)
    def gVf(i: Nat) -> Real:
        return -2*sum(wVf(k,1)*dVf(k,i) for k in range(7+nb()-mV(t)))
    @table(3,3)
    def HVf(i: Nat, j: Nat) -> Real:
        return 2*sum(wVf(k,2)*dVf(k,i)*dVf(k,j) for k in range(7+nb()-mV(t)))-(sum(wVf(k,1) for k in range(7+nb()-mV(t))) if i == j else 0)
    EVf = sum(abs(wVf(k,2))/2*((2*aVf(k)+bVf)*bVf)+eV(s,iV(t,mV(t)+k),lVf(k),qVf(k)+aVf(k)+bVf)*(aVf(k)+bVf)**3/6 for k in range(7+nb()-mV(t)))
    hh = h/m
    def sb(a: Nat, b: Nat, c: Nat) -> Real:
        @table(3)
        def o(i: Nat) -> Real:
            return (2*sel(a,b,c,i)+1)*hh-h
        @table(mP(t),3)
        def dP(k: Nat, i: Nat) -> Real:
            return (sel(x,y,z,i)+o(i))-pR(iP(t,k),i)
        @table(mP(t))
        def qP(k: Nat) -> Real:
            return sum(dP(k,i)**2 for i in range(3))
        @table(mP(t))
        def aP(k: Nat) -> Real:
            return 2*hh*sum(abs(dP(k,i)) for i in range(3))
        @table(mP(t))
        def lP(k: Nat) -> Real:
            return max(0,qP(k)-aP(k))
        @table(mP(t))
        def xq(k: Nat) -> Real:
            return exp(-pa(iP(t,k))*qP(k))
        @table(mP(t))
        def xl(k: Nat) -> Real:
            return eP(iP(t,k),lP(k),0)
        bP = 3*hh**2
        @table(mP(t),3)
        def wP(k: Nat, n: Nat) -> Real:
            return pcn(iP(t,k),n)*xq(k)
        vP = p0()+sum(wP(k,0) for k in range(mP(t)))
        @table(3)
        def gP(i: Nat) -> Real:
            return -2*sum(wP(k,1)*dP(k,i) for k in range(mP(t)))
        @table(3,3)
        def HP(i: Nat, j: Nat) -> Real:
            return 2*sum(wP(k,2)*dP(k,i)*dP(k,j) for k in range(mP(t)))-(sum(wP(k,1) for k in range(mP(t))) if i == j else 0)
        EP = sum(abs(wP(k,2))/2*((2*aP(k)+bP)*bP)+xl(k)*(aP(k)+bP)**3/6 for k in range(mP(t)))
        @table(mP(t),3)
        def wL(k: Nat, n: Nat) -> Real:
            return wP(k,n)*(kap*pa(iP(t,k)))*(3+2*real(n)-2*pa(iP(t,k))*qP(k))
        vL = 0+sum(wL(k,0) for k in range(mP(t)))
        @table(3)
        def gL(i: Nat) -> Real:
            return -2*sum(wL(k,1)*dP(k,i) for k in range(mP(t)))
        @table(3,3)
        def HL(i: Nat, j: Nat) -> Real:
            return 2*sum(wL(k,2)*dP(k,i)*dP(k,j) for k in range(mP(t)))-(sum(wL(k,1) for k in range(mP(t))) if i == j else 0)
        EL = sum(abs(wL(k,2))/2*((2*aP(k)+bP)*bP)+(xl(k)*(kap*pa(iP(t,k)))*max(abs(9-2*pa(iP(t,k))*(qP(k)+aP(k)+bP)),abs(9-2*pa(iP(t,k))*lP(k))))*(aP(k)+bP)**3/6 for k in range(mP(t)))
        @table(mV(t),3)
        def dV(k: Nat, i: Nat) -> Real:
            return (sel(x,y,z,i)+o(i))-vR(iV(t,k),i)
        @table(mV(t))
        def qV(k: Nat) -> Real:
            return sum(dV(k,i)**2 for i in range(3))
        @table(mV(t))
        def aV(k: Nat) -> Real:
            return 2*hh*sum(abs(dV(k,i)) for i in range(3))
        @table(mV(t))
        def lV(k: Nat) -> Real:
            return max(0,qV(k)-aV(k))
        bV = 3*hh**2
        @table(mV(t),3)
        def wV(k: Nat, n: Nat) -> Real:
            return fV(s,iV(t,k),n,qV(k))
        vV = (-BB(0,s+s,0)/2-en())+sum(wV(k,0) for k in range(mV(t)))
        @table(3)
        def gV(i: Nat) -> Real:
            return -2*sum(wV(k,1)*dV(k,i) for k in range(mV(t)))
        @table(3,3)
        def HV(i: Nat, j: Nat) -> Real:
            return 2*sum(wV(k,2)*dV(k,i)*dV(k,j) for k in range(mV(t)))-(sum(wV(k,1) for k in range(mV(t))) if i == j else 0)
        EV = sum(abs(wV(k,2))/2*((2*aV(k)+bV)*bV)+eV(s,iV(t,k),lV(k),qV(k)+aV(k)+bV)*(aV(k)+bV)**3/6 for k in range(mV(t)))
        vPt = vP+(vPf+sum(gPf(i)*o(i) for i in range(3))+sum(HPf(i,j)*o(i)*o(j) for i in range(3) for j in range(3)))
        @table(3)
        def gPt(i: Nat) -> Real:
            return gP(i)+gPf(i)+sum((HPf(i,j)+HPf(j,i))*o(j) for j in range(3))
        def HPt(i: Nat, j: Nat) -> Real:
            return HP(i,j)+HPf(i,j)
        EPt = EP+EPf
        GPt = sum(abs(gPt(i))*hh for i in range(3))
        KPt = sum(abs(HPt(i,j))*hh*hh for i in range(3) for j in range(3))
        vLt = vL+(vLf+sum(gLf(i)*o(i) for i in range(3))+sum(HLf(i,j)*o(i)*o(j) for i in range(3) for j in range(3)))
        @table(3)
        def gLt(i: Nat) -> Real:
            return gL(i)+gLf(i)+sum((HLf(i,j)+HLf(j,i))*o(j) for j in range(3))
        def HLt(i: Nat, j: Nat) -> Real:
            return HL(i,j)+HLf(i,j)
        ELt = EL+ELf
        GLt = sum(abs(gLt(i))*hh for i in range(3))
        KLt = sum(abs(HLt(i,j))*hh*hh for i in range(3) for j in range(3))
        vVt = vV+(vVf+sum(gVf(i)*o(i) for i in range(3))+sum(HVf(i,j)*o(i)*o(j) for i in range(3) for j in range(3)))
        @table(3)
        def gVt(i: Nat) -> Real:
            return gV(i)+gVf(i)+sum((HVf(i,j)+HVf(j,i))*o(j) for j in range(3))
        def HVt(i: Nat, j: Nat) -> Real:
            return HV(i,j)+HVf(i,j)
        EVt = EV+EVf
        GVt = sum(abs(gVt(i))*hh for i in range(3))
        KVt = sum(abs(HVt(i,j))*hh*hh for i in range(3) for j in range(3))
        return min(vPt-GPt-KPt-EPt, vLt+vVt*vPt-sum(abs(gLt(i)+vVt*gPt(i)+vPt*gVt(i))*hh for i in range(3))-sum(abs(HLt(i,j)+vVt*HPt(i,j)+vPt*HVt(i,j)+gVt(i)*gPt(j))*hh*hh for i in range(3) for j in range(3))-(ELt+GVt*KPt+KVt*GPt+KVt*KPt+EVt*(abs(vPt)+GPt+KPt+EPt)+EPt*(abs(vVt)+GVt+KVt)))
    return real(sum(0 if 0 < sb(a,b,c) else 1 for a in range(m) for b in range(m) for c in range(m)))
def sg(i: Nat) -> Real:
    return -1 if i == 0 else 1
assert all(0 < pa(k) and all(abs(pR(k,i)) <= 100 for i in range(3)) for k in range(np()))
assert all(0 < bs(k) for k in range(nb()))
assert all(abs(vR(k,i)) <= 100 for k in range(7+nb()) for i in range(3))
assert sum(abs(pc(k))/pa(k) for k in range(np())) <= 10000 and sum(abs(pc(k)) for k in range(np())) <= 10000 and sum(abs(vc(k)) for k in range(7+nb())) <= 10000 and 0.000000000001 <= p0() and 1 <= -BB(0,1.0+1.0,0)/2-en()
assert lo() <= show(16*en()+EN-sum(bc(a)*bc(b)*BB(0,bs(a)+bs(b),sum((bR(a,i)-bR(b,i))**2 for i in range(3))) for a in range(nb()) for b in range(nb()))/2)
assert 0 < nt() and tx(0) == 0 and ty(0) == 0 and tz(0) == 0 and th(0) == 1099511627776
assert all((ch(t) == 0 and 0 < ts(t) and 0 < tm(t) and (mP(cl(t)) <= np() and all(iP(cl(t),k) < np() and jP(cl(t),iP(cl(t),k)) == k for k in range(np()))) and (mV(cl(t)) <= 7+nb() and all(iV(cl(t),k) < 7+nb() and jV(cl(t),iV(cl(t),k)) == k for k in range(7+nb()))) and cell(tx(t),ty(t),tz(t),th(t),ts(t),cl(t),tm(t)) == 0) or (t < ch(t) and all(ch(t)+4*a+2*b+c < nt() and th(ch(t)+4*a+2*b+c) == th(t)/2 and tx(ch(t)+4*a+2*b+c) == tx(t)+sg(a)*th(t)/2 and ty(ch(t)+4*a+2*b+c) == ty(t)+sg(b)*th(t)/2 and tz(ch(t)+4*a+2*b+c) == tz(t)+sg(c)*th(t)/2 for a in range(2) for b in range(2) for c in range(2))) for t in range(nt()))
assert -171.6889 <= lo() and hi() <= -135.5431
```

The certificate's arrays, by value or by size: mP: 13517; iP: 13517 × 354; jP: 13517 × 354; mV: 13517; iV: 13517 × 43; jV: 13517 × 43; cl: 90689; tm: 90689; nu = 56; np = 354; nb = 36; nt = 90689; en = -2.140792337549325; p0 = 1.3515660030713555e-06; lo = -171.688899; hi = -135.54311; ua: 56; uR: 56 × 3; uc: 16 × 56; pa: 354; pc: 354; pR: 354 × 3; bs: 36; bc: 36; bR: 36 × 3; tx: 90689; ty: 90689; tz: 90689; th: 90689; ts: 90689; ch: 90689.

The calls to `show` printed:

```text
[-135.5431990188203539293710 +/- 1.77e-14]
[-171.6888438981564300456206 +/- 1.25e-15]
```

## Proof

Comments that start with `-->` or `/->` are Lean's own output: what is new in the first goal and its hypotheses before the next tactic, apart from very long entries. In them, … is a subterm that hasn't changed since that goal or hypothesis was last shown.

```lean
open MeasureTheory Numerics Real Finset Filter Topology
noncomputable section
def HI {α} [MeasureSpace α] (f : α → ℝ) (v : ℝ) := Integrable f ∧ ∫ x, f x = v
section
variable {α : Type} [MeasureSpace α] {f g : α → ℝ} {v w : ℝ}
lemma HI.add (h : HI f v) (k : HI g w) : HI (fun x => f x+g x) (v+w) := ⟨h.1.add k.1, by rw [integral_add h.1 k.1,h.2,k.2]⟩
lemma HI.sub (h : HI f v) (k : HI g w) : HI (fun x => f x-g x) (v-w) := ⟨h.1.sub k.1, by rw [integral_sub h.1 k.1,h.2,k.2]⟩
lemma HI.mul (h : HI f v) (c : ℝ) : HI (fun x => c*f x) (c*v) := ⟨h.1.const_mul c, by rw [integral_const_mul,h.2]⟩
lemma HI.to (h : HI f v) (a : ∀ x, g x=f x) (b : w=v) : HI g w := by rwa [funext a,b]
lemma HI.sum {ι} (s : Finset ι) {f : ι → α → ℝ} {v : ι → ℝ} (h : ∀ i ∈ s, HI (f i) (v i)) : HI (fun x => ∑ i ∈ s, f i x) (∑ i ∈ s, v i) := …  -- left out, as it's much like another proof
lemma HI.pos (p : 0<v) (h : ∫ x, f x=v) : HI f v := ⟨.of_integral_ne_zero (h ▸ p.ne'),h⟩
end
lemma nsq (x : Space) : ‖x‖^2=∑ i, x i^2 := by simp [EuclideanSpace.norm_sq_eq]
def pt (f : ℕ → ℝ) : Space := WithLp.toLp 2 fun i => f i
lemma ptq (f g) : ‖pt f-pt g‖^2=∑ i ∈ range 3, (f i-g i)^2 := by simp [nsq,pt,sum_range]
def gq (s q : ℝ) := exp (-q/s)/√(π*s)^3
def gs (s : ℝ) (a x : Space) := gq s (‖a-x‖^2)
lemma gs0 (s a x) : 0≤gs s a x := by unfold gs gq; /-> ⊢ 0 ≤ rexp (-‖a - x‖ ^ 2 / s) / √(π * s) ^ 3 -/ positivity
lemma gsc (s a x) : gs s a x=gs s x a := by simp [gs,norm_sub_rev]
lemma gs1 {s} (h : 0<s) (a) : HI (gs s a) 1 := by
  apply HI.pos one_pos
  --> ⊢ ∫ (x : Space), gs s a x = 1
  simp only [gs,gq]
  --> ⊢ ∫ (x : Space), rexp (-‖a - x‖ ^ 2 / s) / √(π * s) ^ 3 = 1
  rw [integral_div,integral_sub_left_eq_self (fun x : Space => exp (-‖x‖^2/s))]
  --> ⊢ (∫ (x : Space), rexp (-‖x‖ ^ 2 / s) ∂volume) / √(π * s) ^ 3 = 1
  have := GaussianFourier.integral_rexp_neg_mul_sq_norm (V:=Space) (inv_pos.2 h)
  --> this : ∫ (v : Space), rexp (-s⁻¹ * ‖v‖ ^ 2) = (π / s⁻¹) ^ (↑(Module.finrank ℝ Space) / 2)
  simp_rw [show ∀ q:ℝ, -q/s= -s⁻¹*q from fun q => by ring]
  --> ⊢ (∫ (x : Space), rexp (-s⁻¹ * ‖x‖ ^ 2) ∂volume) / √(π * s) ^ 3 = 1
  rw [this,div_eq_one_iff_eq (by positivity),sqrt_eq_rpow,← rpow_natCast,← rpow_mul (by positivity)]
  --> ⊢ (π / s⁻¹) ^ (↑(Module.finrank ℝ Space) / 2) = (π * s) ^ (1 / 2 * ↑3)
  norm_num
def mid (s t : ℝ) (a b : Space) : Space := (s+t)⁻¹ • (t • a+s • b)
lemma gmul {s t} (h : 0<s) (k : 0<t) (a b x) : gs s a x*gs t b x=gs (s+t) a b*gs (s*t/(s+t)) (mid s t a b) x := by
  simp only [gs,gq,div_mul_div_comm,← exp_add,← mul_pow]
  --> ⊢ rexp (-‖a - x‖ ^ 2 / s + -‖b - x‖ ^ 2 / t) / (√(π * s) * √(π * t)) ^ 3 = rexp (-‖a - b‖ ^ 2 / (s + t) + -‖mid s t a b - x‖ ^ 2 / (s * t / (s + t))) / (√(π * (s + t)) * √(π * (s * t / (s + t)))) ^ 3
  congr 2
  --> ⊢ -‖a - x‖ ^ 2 / s + -‖b - x‖ ^ 2 / t = -‖a - b‖ ^ 2 / (s + t) + -‖mid s t a b - x‖ ^ 2 / (s * t / (s + t))
  · simp [nsq,mid,Fin.sum_univ_three]; field_simp; ring
  --> ⊢ √(π * s) * √(π * t) = √(π * (s + t)) * √(π * (s * t / (s + t)))
  · rw [← sqrt_mul (by positivity),← sqrt_mul (by positivity)]; congr 1; /-> ⊢ π * s * (π * t) = π * (s + t) * (π * (s * t / (s + t))) -/ field_simp
lemma gconv {s t} (h : 0<s) (k : 0<t) (a b) : HI (fun x => gs s a x*gs t b x) (gs (s+t) a b) :=
  ((gs1 (by positivity) _).mul _).to (gmul h k a b) (by simp)
def KK (s : ℝ) (a x : Space) := ∫ t in Set.Ioi 0, π*gs (s+t) a x
lemma shift (f : ℝ → ℝ) (s) : ∫ t in Set.Ioi 0, f (s+t)=∫ t in Set.Ioi s, f t := by
  simpa using (measurePreserving_add_left volume s).setIntegral_preimage_emb (measurableEmbedding_addLeft s) f (Set.Ioi s)
lemma subs {s : ℝ} (h : 0<s) (q) (S : Set ℝ) (m : MeasurableSet S) (p : ∀ u ∈ S, 0<u) :
    ∫ t in (fun u => s/u^2) '' S, π*gq t q=2/√(π*s)*∫ u in S, exp (-(q/s)*u^2) := …  -- left out, as it's proved elsewhere
lemma KB {s} (h : 0<s) (a x) : KK s a x=BB 0 s (‖a-x‖^2) := by
  have e : (fun u : ℝ => s/u^2) '' Set.Ioo 0 1=Set.Ioi s := by
    ext t; constructor
    --> t : ℝ  ⊢ t ∈ (fun u => s / u ^ 2) '' Set.Ioo 0 1 → t ∈ Set.Ioi s
    · rintro ⟨u,⟨a,b⟩,rfl⟩
      --> u : ℝ;  a : 0 < u;  b : u < 1  ⊢ (fun u => s / u ^ 2) u ∈ Set.Ioi s
      exact (lt_div_iff₀ (by positivity)).2 (mul_lt_of_lt_one_right h (by nlinarith))
    --> t : ℝ  ⊢ t ∈ Set.Ioi s → t ∈ (fun u => s / u ^ 2) '' Set.Ioo 0 1
    · intro (k : s<t)
      --> k : s < t
      have := h.trans k
      --> this : 0 < t
      refine ⟨√(s/t),⟨by positivity,?_⟩,?_⟩
      --> ⊢ √(s / t) < 1
      · rwa [sqrt_lt' one_pos,one_pow,div_lt_one this]
      --> ⊢ (fun u => s / u ^ 2) √(s / t) = t
      · dsimp only; rw [sq_sqrt (by positivity)]; /-> ⊢ s / (s / t) = t -/ field_simp
  rw [KK,shift (fun t => π*gs t a x),← e]
  --> ⊢ ∫ (t : ℝ) in (fun u => s / u ^ 2) '' Set.Ioo 0 1, π * gs t a x = BB 0 s (‖a - x‖ ^ 2)
  unfold gs
  --> ⊢ ∫ (t : ℝ) in (fun u => s / u ^ 2) '' Set.Ioo 0 1, π * gq t (‖a - x‖ ^ 2) = BB 0 s (‖a - x‖ ^ 2)
  rw [subs h _ _ measurableSet_Ioo fun _ h => h.1]
  --> ⊢ 2 / √(π * s) * ∫ (u : ℝ) in Set.Ioo 0 1, rexp (-(‖a - x‖ ^ 2 / s) * u ^ 2) = BB 0 s (‖a - x‖ ^ 2)
  simp [BB,boys,intervalIntegral.integral_of_le,integral_Ioc_eq_integral_Ioo]
lemma K0 {a x : Space} (h : a≠x) : KK 0 a x=1/‖a-x‖ := by
  have e : (fun u : ℝ => 1/u^2) '' Set.Ioi 0=Set.Ioi 0 := by
    ext t; simp only [Set.mem_image,Set.mem_Ioi]; constructor
    --> t : ℝ  ⊢ (∃ x, 0 < x ∧ 1 / x ^ 2 = t) → 0 < t
    · rintro ⟨u,a,rfl⟩; /-> h : a✝ ≠ x;  u : ℝ;  a : 0 < u  ⊢ 0 < 1 / u ^ 2 -/ positivity
    --> t : ℝ  ⊢ 0 < t → ∃ x, 0 < x ∧ 1 / x ^ 2 = t
    · intro k; /-> k : 0 < t -/ exact ⟨1/√t,by positivity,by simp [k.le]⟩
  simp only [KK,zero_add,gs]
  --> ⊢ ∫ (t : ℝ) in Set.Ioi 0, π * gq t (‖a - x‖ ^ 2) = 1 / ‖a - x‖
  rw [← e,subs one_pos _ _ measurableSet_Ioi fun _ h => h,integral_gaussian_Ioi]
  --> ⊢ 2 / √(π * 1) * (√(π / (‖a - x‖ ^ 2 / 1)) / 2) = 1 / ‖a - x‖
  simp; /-> ⊢ √π / ‖a - x‖ / √π = ‖a - x‖⁻¹ -/ field_simp
lemma bint (n : ℕ) (x : ℝ) : IntervalIntegrable (fun t : ℝ => t^n*exp (-x*t^2)) volume 0 1 := Continuous.intervalIntegrable (by fun_prop) _ _
lemma Bpos {s} (h : 0<s) (n q) : 0<BB n s q := by
  have : 0<boys n (q/s) := intervalIntegral.intervalIntegral_pos_of_pos_on (bint _ _) (fun x ⟨_,_⟩ => by positivity) one_pos
  unfold BB; /-> ⊢ 0 < 2 / √(π * s) * boys n (q / s) / s ^ n -/ positivity
lemma Kpos {s} (h : 0<s) (a x) : 0<KK s a x := KB h a x ▸ Bpos h _ _
lemma Kc (s a x) : KK s a x=KK s x a := by simp only [KK,gsc _ a]
lemma Ki {s} (h : 0<s) (a x) : Integrable (fun t => π*gs (s+t) a x) (volume.restrict (Set.Ioi 0)) := .of_integral_ne_zero (Kpos h a x).ne'
lemma smear {s t} (h : 0<s) (k : 0≤t) (a b) : HI (fun x => gs s a x*KK t b x) (KK (s+t) a b) := by
  have p : 0<s+t := by positivity
  apply HI.pos (Kpos p _ _)
  --> ⊢ ∫ (x : Space), gs s a x * KK t b x = KK (s + t) a b
  have H : ∀ᵐ u ∂volume.restrict (Set.Ioi (0:ℝ)), HI (fun x => gs s a x*(π*gs (t+u) b x)) (π*gs (s+t+u) a b) := by
    filter_upwards [ae_restrict_mem measurableSet_Ioi] with u (hu : 0<u)
    --> u : ℝ;  hu : 0 < u
    exact ((gconv h (t:=t+u) (by positivity) a b).mul π).to (fun _ => by ring) (by rw [add_assoc])
  simp only [KK,← integral_const_mul (gs s a _)]
  --> ⊢ ∫ (x : Space), ∫ (a_1 : ℝ) in Set.Ioi 0, gs s a x * (π * gs (t + a_1) b x) = ∫ (t_1 : ℝ) in Set.Ioi 0, π * gs (s + t + t_1) a b
  rw [← integral_integral_swap]
  --> ⊢ ∫ (x : ℝ) in Set.Ioi 0, ∫ (y : Space), gs s a y * (π * gs (t + x) b y) = …
  · exact integral_congr_ae (H.mono fun _ h => h.2)
  --> ⊢ Integrable (Function.uncurry fun a_1 x => gs s a x * (π * gs (t + a_1) b x)) ((volume.restrict (Set.Ioi 0)).prod volume)
  refine (integrable_prod_iff (Measurable.aestronglyMeasurable (by unfold Function.uncurry gs gq; fun_prop))).2 ⟨H.mono fun _ h => h.1,(Ki p a b).congr (H.mono fun u h => ?_)⟩
  --> u : ℝ;  h : HI (fun x => gs s a x * (π * gs (t + u) b x)) (π * gs (s + t + u) a b)
  --> ⊢ (fun t_1 => π * gs (s + t + t_1) a b) u = (fun x => ∫ (y : Space), ‖Function.uncurry (fun a_1 x => gs s a x * (π * gs (t + a_1) b x)) (x, y)‖) u
  simp [abs_of_nonneg (gs0 _ _ _),abs_of_pos pi_pos,h.2]
lemma smear0 {s} (h : 0<s) (a b) : HI (fun x => gs s a x*(1/‖x-b‖)) (KK s a b) := by
  have := (smear h le_rfl a b).2
  --> this : ∫ (x : Space), (fun x => gs s a x * KK 0 b x) x = KK (s + 0) a b
  rw [add_zero] at this
  --> this : ∫ (x : Space), (fun x => gs s a x * KK 0 b x) x = KK s a b
  refine .pos (Kpos h _ _) (.trans (integral_congr_ae ?_) this)
  --> ⊢ (fun x => gs s a x * (1 / ‖x - b‖)) =ᵐ[volume] fun x => gs s a x * KK 0 b x
  filter_upwards [volume.ae_ne b] with x hx
  --> x : Space;  hx : x ≠ b  ⊢ gs s a x * (1 / ‖x - b‖) = gs s a x * KK 0 b x
  rw [Kc,K0 hx]
lemma Kd {s} (h : 0<s) {a x : Space} (n : a≠x) : 1/‖a-x‖-KK s a x=∫ t in Set.Ioc 0 s, π*gs t a x := by
  have e := K0 n
  --> e : KK 0 a x = 1 / ‖a - x‖
  simp only [KK,zero_add] at e
  --> e : ∫ (t : ℝ) in Set.Ioi 0, π * gs t a x = 1 / ‖a - x‖
  have i : IntegrableOn (fun t => π*gs t a x) (Set.Ioi 0) := Integrable.of_integral_ne_zero (by rw [e]; /-> ⊢ 1 / ‖a - x‖ ≠ 0 -/ simpa [sub_eq_zero])
  rw [← e,KK,shift (fun t => π*gs t a x),← setIntegral_diff measurableSet_Ioi i (Set.Ioi_subset_Ioi h.le)]
  --> ⊢ ∫ (x_1 : ℝ) in Set.Ioi 0 \ Set.Ioi s, π * gs x_1 a x = ∫ (t : ℝ) in Set.Ioc 0 s, π * gs t a x
  simp
lemma Kle {s} (h : 0<s) {a x : Space} (n : a≠x) : KK s a x≤1/‖a-x‖ := by
  rw [← sub_nonneg,Kd h n]; /-> ⊢ 0 ≤ ∫ (t : ℝ) in Set.Ioc 0 s, π * gs t a x -/ exact integral_nonneg fun t => mul_nonneg pi_pos.le (gs0 _ _ _)
lemma Kge {s} (h : 0<s) {a x : Space} (n : a≠x) : (1/‖a-x‖-KK s a x)*‖a-x‖^2≤2*√s := by
  have e : ∫ t in Set.Ioc 0 s, t^(-(1/2):ℝ)=2*√s := by
    rw [← intervalIntegral.integral_of_le h.le,integral_rpow (by norm_num),sqrt_eq_rpow]; norm_num; /-> ⊢ s ^ (1 / 2) / (1 / 2) = 2 * s ^ (1 / 2) -/ ring
  rw [Kd h n,← integral_mul_const,← e]
  --> ⊢ ∫ (a_1 : ℝ) in Set.Ioc 0 s, π * gs a_1 a x * ‖a - x‖ ^ 2 ≤ ∫ (t : ℝ) in Set.Ioc 0 s, t ^ (-(1 / 2))
  refine integral_mono_of_nonneg (.of_forall fun t => by have := gs0 t a x; dsimp; positivity) (.of_integral_ne_zero (by rw [e]; positivity)) ?_
  --> ⊢ (fun a_1 => π * gs a_1 a x * ‖a - x‖ ^ 2) ≤ᵐ[volume.restrict (Set.Ioc 0 s)] fun t => t ^ (-(1 / 2))
  filter_upwards [ae_restrict_mem measurableSet_Ioc] with t ⟨ht,_⟩
  --> t : ℝ;  ht : 0 < t;  right✝ : t ≤ s  ⊢ π * gs t a x * ‖a - x‖ ^ 2 ≤ t ^ (-(1 / 2))
  unfold gs gq; generalize ‖a-x‖^2=q
  --> q : ℝ  ⊢ π * (rexp (-q / t) / √(π * t) ^ 3) * q ≤ t ^ (-(1 / 2))
  rw [rpow_neg ht.le,← sqrt_eq_rpow,pow_succ,sq_sqrt (by positivity),sqrt_mul pi_pos.le,neg_div,exp_neg]
  --> ⊢ π * ((rexp (q / t))⁻¹ / (π * t * (√π * √t))) * q ≤ (√t)⁻¹
  have a : q/t≤exp (q/t) := by linarith [add_one_le_exp (q/t)]
  have b : 1≤√π := one_le_sqrt.2 (by linarith [two_le_pi])
  rw [div_le_iff₀ ht] at a
  --> a : q ≤ rexp (q / t) * t
  field_simp; /-> ⊢ q ≤ t * rexp (q / t) * √π -/ nlinarith [mul_pos (exp_pos (q/t)) ht]
lemma Kpsd {ι} [Fintype ι] (c s : ι → ℝ) (a : ι → Space) (h : ∀ i, 0<s i) : 0≤∑ i, ∑ j, c i*c j*KK (s i+s j) (a i) (a j) := by
  rw [← Fintype.sum_prod_type']
  --> ⊢ 0 ≤ ∑ x, c x.1 * c x.2 * KK (s x.1 + s x.2) (a x.1) (a x.2)
  simp only [KK,← integral_const_mul (c _*c _)]
  --> ⊢ 0 ≤ ∑ x, ∫ (a_1 : ℝ) in Set.Ioi 0, c x.1 * c x.2 * (π * gs (s x.1 + s x.2 + a_1) (a x.1) (a x.2))
  rw [← integral_finset_sum _ fun i _ => (Ki (add_pos (h _) (h _)) _ _).const_mul _]
  --> ⊢ 0 ≤ ∫ (a_1 : ℝ) in Set.Ioi 0, ∑ i, c i.1 * c i.2 * (π * gs (s i.1 + s i.2 + a_1) (a i.1) (a i.2))
  refine setIntegral_nonneg measurableSet_Ioi fun t ht => ?_
  --> t : ℝ;  ht : t ∈ Set.Ioi 0  ⊢ 0 ≤ ∑ i, c i.1 * c i.2 * (π * gs (s i.1 + s i.2 + t) (a i.1) (a i.2))
  have p i := add_pos (h i) (half_pos ht)
  --> p : ∀ (i : ι), 0 < s i + t / 2
  have := HI.sum univ fun i _ => HI.sum univ fun j _ => (gconv (p i) (p j) (a i) (a j)).mul (c i*c j)
  --> this : HI (fun x => ∑ i, ∑ i_1, c i * c i_1 * (gs (s i + t / 2) (a i) x * gs (s i_1 + t / 2) (a i_1) x)) (∑ i, ∑ i_1, c i * c i_1 * gs (s i + t / 2 + (s i_1 + t / 2)) (a i) (a i_1))
  refine (integral_nonneg fun x => mul_nonneg pi_pos.le <| mul_self_nonneg (∑ i, c i*gs (s i+t/2) (a i) x)).trans_eq ((this.mul π).to (fun x => ?_) ?_).2
  --> x : Space
  --> ⊢ π * ((∑ i, c i * gs (s i + t / 2) (a i) x) * ∑ i, c i * gs (s i + t / 2) (a i) x) = π * ∑ i, ∑ i_1, c i * c i_1 * (gs (s i + t / 2) (a i) x * gs (s i_1 + t / 2) (a i_1) x)
  · rw [sum_mul_sum]; congr! 3; /-> x✝¹ : ι;  a✝¹ : x✝¹ ∈ univ;  x✝ : ι;  a✝ : x✝ ∈ univ  ⊢ c x✝¹ * gs (s x✝¹ + t / 2) (a x✝¹) x * (c x✝ * gs (s x✝ + t / 2) (a x✝) x) = c x✝¹ * c x✝ * (gs (s x✝¹ + t / 2) (a x✝¹) x * gs (s x✝ + t / 2) (a x✝) x) -/ ring
  --> ⊢ … = π * ∑ i, ∑ i_1, c i * c i_1 * gs (s i + t / 2 + (s i_1 + t / 2)) (a i) (a i_1)
  · rw [Fintype.sum_prod_type]; simp only [mul_sum]; congr! 2; /-> x✝¹ : ι;  a✝¹ : x✝¹ ∈ univ;  x✝ : ι;  a✝ : x✝ ∈ univ  ⊢ c x✝¹ * c x✝ * (π * gs (s x✝¹ + s x✝ + t) (a x✝¹) (a x✝)) = π * (c x✝¹ * c x✝ * gs (s x✝¹ + t / 2 + (s x✝ + t / 2)) (a x✝¹) (a x✝)) -/ ring_nf
lemma tri {n} (f : Fin n → Fin n → ℝ) (h : ∀ i j, f i j=f j i) : ∑ i, ∑ j ∈ Iio i, f i j=(∑ i, ∑ j, f i j-∑ i, f i i)/2 := by
  have : ∑ i, ∑ j, f i j=∑ i, ∑ j, ((if j < i then f i j else 0)+(if i<j then f j i else 0)+(if i=j then f i j else 0)) := by
    congr! 2 with i _ j; have := h i j; grind
  simp only [sum_add_distrib] at this
  rw [sum_comm (f:=fun i j => if i<j then f j i else 0)] at this
  simp only [sum_ite_eq,mem_univ,if_true] at this
  simp only [← sum_filter,filter_gt_eq_Iio] at this
  linarith
lemma mom2 {s} (h : 0<s) : HI (fun x : Space => ‖x‖^2*gq s (‖x‖^2)) (3/2*s) := by
  apply HI.pos (by positivity)
  --> ⊢ ∫ (x : Space), ‖x‖ ^ 2 * gq s (‖x‖ ^ 2) = 3 / 2 * s
  have o := (gs1 h 0).2
  --> o : ∫ (x : Space), gs s 0 x = 1
  simp only [gs,zero_sub,norm_neg] at o
  --> o : ∫ (x : Space), gq s (‖x‖ ^ 2) = 1
  rw [integral_fun_norm_addHaar volume (fun r => gq s (r^2))] at o
  --> o : Module.finrank ℝ Space • volume.real (Metric.ball 0 1) • ∫ (y : ℝ) in Set.Ioi 0, y ^ (Module.finrank ℝ Space - 1) • gq s (y ^ 2) = 1
  rw [integral_fun_norm_addHaar volume (fun r => r^2*gq s (r^2))]
  --> ⊢ Module.finrank ℝ Space • volume.real (Metric.ball 0 1) • ∫ (y : ℝ) in Set.Ioi 0, y ^ (Module.finrank ℝ Space - 1) • (y ^ 2 * gq s (y ^ 2)) = 3 / 2 * s
  have e (n : ℕ) : ∫ r in Set.Ioi (0:ℝ), r^n*gq s (r^2)=s^(((n:ℝ)+1)/2)*(1/2)*Gamma ((n+1)/2)/√(π*s)^3 := by
    have := integral_rpow_mul_exp_neg_mul_rpow (p:=2) (q:=n) two_pos (by linarith [n.cast_nonneg (α:=ℝ)]) (inv_pos.2 h)
    --> this : ∫ (x : ℝ) in Set.Ioi 0, x ^ ↑n * rexp (-s⁻¹ * x ^ 2) = s⁻¹ ^ (-(↑n + 1) / 2) * (1 / 2) * Gamma ((↑n + 1) / 2)
    rw [neg_div,inv_rpow h.le,rpow_neg h.le,inv_inv] at this
    --> this : ∫ (x : ℝ) in Set.Ioi 0, x ^ ↑n * rexp (-s⁻¹ * x ^ 2) = s ^ ((↑n + 1) / 2) * (1 / 2) * Gamma ((↑n + 1) / 2)
    rw [← this,← integral_div]; congr 1; ext r; simp only [gq,rpow_natCast,rpow_two]; /-> r : ℝ  ⊢ r ^ n * (rexp (-r ^ 2 / s) / √(π * s) ^ 3) = r ^ n * rexp (-s⁻¹ * r ^ 2) / √(π * s) ^ 3 -/ ring_nf
  simp only [finrank_euclideanSpace_fin,smul_eq_mul,nsmul_eq_mul,← mul_assoc,← pow_add,e] at o ⊢
  --> o : ↑3 * volume.real (Metric.ball 0 1) * (s ^ ((↑(3 - 1) + 1) / 2) * (1 / 2) * Gamma ((↑(3 - 1) + 1) / 2) / √(π * s) ^ 3) = 1
  --> ⊢ ↑3 * volume.real (Metric.ball 0 1) * (s ^ ((↑(3 - 1 + 2) + 1) / 2) * (1 / 2) * Gamma ((↑(3 - 1 + 2) + 1) / 2) / √(π * s) ^ 3) = 3 / 2 * s
  rw [show (((3-1+2:ℕ):ℝ)+1)/2=(((3-1:ℕ):ℝ)+1)/2+1 by norm_num,Gamma_add_one (by norm_num),rpow_add_one h.ne']
  --> ⊢ ↑3 * volume.real (Metric.ball 0 1) * (s ^ ((↑(3 - 1) + 1) / 2) * s * (1 / 2) * ((↑(3 - 1) + 1) / 2 * Gamma ((↑(3 - 1) + 1) / 2)) / √(π * s) ^ 3) = 3 / 2 * s
  norm_num only at o ⊢
  --> o : 3 * volume.real (Metric.ball 0 1) * (s ^ (3 / 2) * (1 / 2) * Gamma (3 / 2) / √(π * s) ^ 3) = 1
  --> ⊢ 3 * volume.real (Metric.ball 0 1) * (s ^ (3 / 2) * s * (1 / 2) * (3 / 2 * Gamma (3 / 2)) / √(π * s) ^ 3) = 3 / 2 * s
  linear_combination (3/2*s)*o
lemma mom1 {s} (h : 0<s) (v : Space) : HI (fun x : Space => inner ℝ v x*gq s (‖x‖^2)) 0 := by
  constructor
  --> ⊢ Integrable (fun x => inner ℝ v x * gq s (‖x‖ ^ 2)) volume
  · refine ((mom2 h).add ((gs1 h 0).mul (‖v‖^2))).1.mono' (by unfold gq; fun_prop) (.of_forall fun x => ?_)
    --> x : Space  ⊢ ‖inner ℝ v x * gq s (‖x‖ ^ 2)‖ ≤ ‖x‖ ^ 2 * gq s (‖x‖ ^ 2) + ‖v‖ ^ 2 * gs s 0 x
    have p : 0≤gq s (‖x‖^2) := by unfold gq; /-> ⊢ 0 ≤ rexp (-‖x‖ ^ 2 / s) / √(π * s) ^ 3 -/ positivity
    simp only [gs,zero_sub,norm_neg,norm_mul,norm_eq_abs,abs_of_nonneg p,← add_mul]
    --> ⊢ |inner ℝ v x| * gq s (‖x‖ ^ 2) ≤ (‖x‖ ^ 2 + ‖v‖ ^ 2) * gq s (‖x‖ ^ 2)
    gcongr; /-> ⊢ |inner ℝ v x| ≤ ‖x‖ ^ 2 + ‖v‖ ^ 2 -/ nlinarith [abs_real_inner_le_norm v x,sq_nonneg (‖v‖-‖x‖)]
  --> ⊢ ∫ (x : Space), (fun x => inner ℝ v x * gq s (‖x‖ ^ 2)) x = 0
  · have := integral_neg_eq_self (fun x : Space => inner ℝ v x*gq s (‖x‖^2)) volume
    --> this : ∫ (x : Space), inner ℝ v (-x) * gq s (‖-x‖ ^ 2) = ∫ (x : Space), inner ℝ v x * gq s (‖x‖ ^ 2)
    simp only [inner_neg_right,norm_neg,neg_mul,integral_neg] at this
    --> this : -∫ (a : Space), inner ℝ v a * gq s (‖a‖ ^ 2) = ∫ (x : Space), inner ℝ v x * gq s (‖x‖ ^ 2)
    linarith
lemma gkin {s t} (h : 0<s) (k : 0<t) (a b : Space) : HI (fun x : Space => ∑ i, (2*(a i-x i)/s*gs s a x)*(2*(b i-x i)/t*gs t b x)) (gs (s+t) a b*(6/(s+t)-4*‖a-b‖^2/(s+t)^2)) := by
  have p : 0<s*t/(s+t) := by positivity
  let P := mid s t a b
  have A := (mom2 p).add (mom1 p (a-P+(b-P)))
  --> A : HI (fun x => ‖x‖ ^ 2 * gq (s * t / (s + t)) (‖x‖ ^ 2) + inner ℝ (a - P + (b - P)) x * gq (s * t / (s + t)) (‖x‖ ^ 2)) (3 / 2 * (s * t / (s + t)) + 0)
  have B : HI _ _ := ⟨A.1.comp_sub_left P,(integral_sub_left_eq_self _ volume P).trans A.2⟩
  --> B : HI (fun t_1 => ‖P - t_1‖ ^ 2 * gq (s * t / (s + t)) (‖P - t_1‖ ^ 2) + inner ℝ (a - P + (b - P)) (P - t_1) * gq (s * t / (s + t)) (‖P - t_1‖ ^ 2)) (3 / 2 * (s * t / (s + t)) + 0)
  refine ((B.sub ((gs1 p P).mul (s*t*‖a-b‖^2/(s+t)^2))).mul (4/(s*t)*gs (s+t) a b)).to (fun x => ?_) (by field_simp; /-> ⊢ s * t * gs (s + t) a b * ((s + t) * 6 - 4 * ‖a - b‖ ^ 2) * 2 = gs (s + t) a b * 4 * ((s + t) * (s * t * 3 + (s + t) * 2 * 0) - s * t * ‖a - b‖ ^ 2 * 2) -/ ring)
  --> x : Space
  --> ⊢ … = 4 / (s * t) * gs (s + t) a b * (‖P - x‖ ^ 2 * gq (s * t / (s + t)) (‖P - x‖ ^ 2) + inner ℝ (a - P + (b - P)) (P - x) * gq (s * t / (s + t)) (‖P - x‖ ^ 2) - s * t * ‖a - b‖ ^ 2 / (s + t) ^ 2 * gs (s * t / (s + t)) P x)
  simp only [mul_mul_mul_comm _ (gs s a x),gmul h k,gs.eq_1 (s*t/(s+t)),P]
  generalize gq _ _=G
  --> G : ℝ
  --> ⊢ ∑ x_1, 2 * (a.ofLp x_1 - x.ofLp x_1) / s * (2 * (b.ofLp x_1 - x.ofLp x_1) / t) * (gs (s + t) a b * G) = 4 / (s * t) * gs (s + t) a b * (‖mid s t a b - x‖ ^ 2 * G + inner ℝ (a - mid s t a b + (b - mid s t a b)) (mid s t a b - x) * G - s * t * ‖a - b‖ ^ 2 / (s + t) ^ 2 * G)
  simp [nsq,PiLp.inner_apply,Fin.sum_univ_three,mid]; field_simp; ring
abbrev XX := Fin 16 → Space
lemma one {n} (r : Fin n → Space → ℝ) (h : ∀ i, HI (r i) 1) (i) {f : Space → ℝ} {v} (k : HI f v) : HI (fun x : Fin n → Space => f (x i)*∏ j ∈ univ.erase i, r j (x j)) v := by
  let g := fun j => if j=i then f else r j
  have H j : HI (g j) (if j=i then v else 1) := by dsimp [g]; split_ifs; /-> h✝ : j = i  ⊢ HI f v -/ exacts [k,h j]
  have : HI (fun x : Fin n → Space => ∏ j, g j (x j)) _ := ⟨Integrable.fintype_prod fun j => (H j).1,integral_fintype_prod_volume_eq_prod g⟩
  --> this : HI (fun x => ∏ j, g j (x j)) (∏ i, ∫ (x : Space), g i x)
  refine this.to (fun x => ?_) (by simp [(H _).2])
  --> x : Fin n → Space  ⊢ f (x i) * ∏ j ∈ univ.erase i, r j (x j) = ∏ j, g j (x j)
  rw [← mul_prod_erase univ _ (mem_univ i)]
  --> ⊢ f (x i) * ∏ j ∈ univ.erase i, r j (x j) = g i (x i) * ∏ x_1 ∈ univ.erase i, g x_1 (x x_1)
  congr 1
  --> ⊢ f (x i) = g i (x i)
  · simp [g]
  --> ⊢ ∏ j ∈ univ.erase i, r j (x j) = ∏ x_1 ∈ univ.erase i, g x_1 (x x_1)
  · exact prod_congr rfl fun j h => by simp [g,ne_of_mem_erase h]
lemma one' {n} (r : Fin n → Space → ℝ) (h : ∀ i, HI (r i) 1) (i) {b : Space} {v} (k : HI (fun x => r i x*(1/‖x-b‖)) v) : HI (fun x : Fin n → Space => 1/‖x i-b‖*∏ j, r j (x j)) v :=
  (one r h i k).to (fun x => by rw [← mul_prod_erase univ _ (mem_univ i)]; ring) rfl
lemma two (r : Fin 16 → Space → ℝ) (h : ∀ i, HI (r i) 1) (p : ∀ i x, 0≤r i x) {i j} (n : j≠i) {U : Space → ℝ} {v} (k : ∀ b, HI (fun x => r j x*(1/‖x-b‖)) (U b)) (l : HI (fun x => r i x*U x) v) : HI (fun x : XX => 1/‖x i-x j‖*∏ j, r j (x j)) v := by
  obtain ⟨j,rfl⟩ := Fin.exists_succAbove_eq n
  --> j : Fin 15;  n : i.succAbove j ≠ i
  --> k : ∀ (b : Space), HI (fun x => r (i.succAbove j) x * (1 / ‖x - b‖)) (U b)
  --> ⊢ HI (fun x => 1 / ‖x i - x (i.succAbove j)‖ * ∏ j, r j (x j)) v
  let F (z : Space × (Fin 15 → Space)) := r i z.1*(1/‖z.2 j-z.1‖*∏ m, r (i.succAbove m) (z.2 m))
  have H y : HI (fun z => F (y,z)) (r i y*U y) := (one' (fun m => r (i.succAbove m)) (fun _ => h _) j (k y)).mul (r i y)
  have P z : ‖F z‖=F z := norm_of_nonneg (mul_nonneg (p _ _) (mul_nonneg (by positivity) (prod_nonneg fun _ _ => p _ _)))
  have I : Integrable F (volume.prod volume) := by
    refine (integrable_prod_iff ?_).2 ⟨.of_forall fun y => (H y).1,by simpa only [P,(H _).2] using l.1⟩
    --> ⊢ AEStronglyMeasurable F (volume.prod volume)
    exact (h i).1.1.comp_fst.mul ((Measurable.aestronglyMeasurable (by fun_prop)).mul (Integrable.fintype_prod fun m => (h (i.succAbove m)).1).1.comp_snd)
  have M := volume_preserving_piFinSuccAbove (fun _ : Fin 16 => Space) i
  --> M : MeasurePreserving (⇑(MeasurableEquiv.piFinSuccAbove (fun x => Space) i)) volume volume
  have : HI _ _ := ⟨M.integrable_comp_of_integrable I,M.integral_comp' F⟩
  --> this : HI (F ∘ ⇑(MeasurableEquiv.piFinSuccAbove (fun x => Space) i)) (∫ (y : Space × (Fin 15 → Space)), F y ∂volume)
  refine this.to (fun x => ?_) ?_
  --> x : Fin (15 + 1) → Space
  --> ⊢ 1 / ‖x i - x (i.succAbove j)‖ * ∏ j, r j (x j) = (F ∘ ⇑(MeasurableEquiv.piFinSuccAbove (fun x => Space) i)) x
  · rw [Fin.prod_univ_succAbove _ i,norm_sub_rev,mul_left_comm]; /-> ⊢ r i (x i) * (1 / ‖x (i.succAbove j) - x i‖ * ∏ i_1, r (i.succAbove i_1) (x (i.succAbove i_1))) = … -/ rfl
  --> ⊢ v = ∫ (y : Space × (Fin 15 → Space)), F y ∂volume
  · rw [Measure.volume_eq_prod,integral_prod _ I]; /-> ⊢ v = ∫ (x : Space) (y : Fin 15 → Space), F (x, y) -/ simp only [(H _).2,l.2]
def RN (n : ℕ) := pt (nR n)
lemma nuc : nuclei=(List.range 7).map fun n => (nZ n,RN n) := by
  have this (f) : pt f=!₂[f 0,f 1,f 2] := by ext i; /-> i : Fin 3  ⊢ (pt f).ofLp i = !₂[f 0, f 1, f 2].ofLp i -/ fin_cases i <;> rfl
  simp [nuclei,List.range_succ,RN,this,nZ,nR,sel]
lemma pot (x : XX) : particles.potential x=∑ i, (∑ j ∈ Iio i, 1/‖x i-x j‖-∑ n ∈ range 7, nZ n*(1/‖x i-RN n‖))+EN := by
  have c (i : Fin 16) : (![-1,-1,-1,-1,-1,-1,-1,-1,-1,-1,-1,-1,-1,-1,-1,-1] : Fin 16 → ℝ) i= -1 := by fin_cases i <;> rfl
  simp only [particles,moving,c,nuc]
  --> ⊢ ∑ x_1, (∑ x_2 < x_1, -1 * -1 / ‖x x_1 - x x_2‖ + (List.map (fun n => -1 * n.1 / ‖x x_1 - n.2‖) (List.map (fun n => (nZ n, RN n)) (List.range 7))).sum) + nuclearRepulsion (List.map (fun n => (nZ n, RN n)) (List.range 7)) = …
  refine congrArg₂ _ (sum_congr rfl fun i _ => ?_) ?_
  --> i : Fin 16;  x✝ : i ∈ univ
  --> ⊢ ∑ x_1 < i, -1 * -1 / ‖x i - x x_1‖ + (List.map (fun n => -1 * n.1 / ‖x i - n.2‖) …).sum = ∑ j < i, 1 / ‖x i - x j‖ - …
  · simp [List.range_succ,sum_range_succ]; /-> ⊢ ∑ x_1 < i, ‖x i - x x_1‖⁻¹ + (-nZ 0 / ‖x i - RN 0‖ + (-nZ 1 / ‖x i - RN 1‖ + (-nZ 2 / ‖x i - RN 2‖ + (-nZ 3 / ‖x i - RN 3‖ + (-nZ 4 / ‖x i - RN 4‖ + (-nZ 5 / ‖x i - RN 5‖ + -nZ 6 / ‖x i - RN 6‖)))))) = ∑ x_1 < i, ‖x i - x x_1‖⁻¹ - (nZ 0 * ‖x i - RN 0‖⁻¹ + nZ 1 * ‖x i - RN 1‖⁻¹ + nZ 2 * ‖x i - RN 2‖⁻¹ + nZ 3 * ‖x i - RN 3‖⁻¹ + nZ 4 * ‖x i - RN 4‖⁻¹ + nZ 5 * ‖x i - RN 5‖⁻¹ + nZ 6 * ‖x i - RN 6‖⁻¹) -/ ring
  --> ⊢ nuclearRepulsion (List.map (fun n => (nZ n, RN n)) (List.range 7)) = EN
  · simp only [EN,← ptq,sqrt_sq (norm_nonneg _)]
    --> ⊢ … = ∑ x ∈ range 7, ∑ x_1 ∈ range x, nZ x * nZ x_1 / ‖pt (nR x_1) - pt (nR x)‖
    simp [List.range_succ,sum_range_succ,nuclearRepulsion,RN]; ring
abbrev ee (k : Fin 3) : Space := EuclideanSpace.single k 1
def DD (f : XX → ℝ) (i : Fin 16) (k : Fin 3) (x : XX) := fderiv ℝ f x (Pi.single i (ee k))
lemma kin (f x) : kinetic particles.mass f x=∑ i, 1/2*∑ k, DD f i k x^2 := by
  have c i : particles.mass i=1 := by fin_cases i <;> rfl
  simp only [kinetic,c,mul_sum,DD]; congr! 2; /-> x✝¹ : Fin 16;  a✝¹ : x✝¹ ∈ univ;  x✝ : Fin 3;  a✝ : x✝ ∈ univ  ⊢ (fderiv ℝ f x) (Pi.single x✝¹ (EuclideanSpace.single x✝ 1)) ^ 2 / (2 * 1) = 1 / 2 * (fderiv ℝ f x) (Pi.single x✝¹ (ee x✝)) ^ 2 -/ ring
lemma potI (r : Fin 16 → Space → ℝ) (h : ∀ i, HI (r i) 1) (p : ∀ i x, 0≤r i x) {U : Fin 16 → Space → ℝ} {v : Fin 16 → Fin 16 → ℝ} (k : ∀ j b, HI (fun x => r j x*(1/‖x-b‖)) (U j b)) (l : ∀ i j, HI (fun x => r i x*U j x) (v i j)) :
    HI (fun x : XX => particles.potential x*∏ j, r j (x j)) (∑ i, (∑ j ∈ Iio i, v i j-∑ n ∈ range 7, nZ n*U i (RN n))+EN) := by
  refine ((HI.sum univ fun i _ => (HI.sum (Iio i) fun j m => two r h p (mem_Iio.1 m).ne (k j) (l i j)).sub (HI.sum (range 7) fun n _ => (one' r h i (k i (RN n))).mul (nZ n))).add ((one r h 0 (h 0)).mul EN)).to (fun x => ?_) (by rw [mul_one])
  --> x : XX
  --> ⊢ … = ∑ i, (∑ i_1 < i, 1 / ‖x i - x i_1‖ * ∏ j, r j (x j) - ∑ i_1 ∈ range 7, nZ i_1 * (1 / ‖x i - RN i_1‖ * ∏ j, r j (x j))) + EN * (r 0 (x 0) * ∏ j ∈ univ.erase 0, r j (x j))
  rw [mul_prod_erase univ (fun j => r j (x j)) (mem_univ 0)]
  --> ⊢ … = … + EN * ∏ x_1, r x_1 (x x_1)
  simp only [pot,add_mul,sum_mul,sub_mul,mul_assoc]
lemma lineD {E} [NormedAddCommGroup E] [NormedSpace ℝ E] {f : E → ℝ} (h : Differentiable ℝ f) (x v : E) : HasDerivAt (fun t : ℝ => f (x+t • v)) (fderiv ℝ f x v) 0 := (h x).hasFDerivAt.hasLineDerivAt v
lemma qD (a x : Space) (k) : HasDerivAt (fun t : ℝ => ‖x+t • ee k-a‖^2) (2*(x k-a k)) 0 := by
  refine ((((hasDerivAt_id (0:ℝ)).smul_const (ee k)).const_add x).sub_const a).norm_sq.congr_deriv ?_
  simp [EuclideanSpace.inner_single_right]
lemma step {f g : ℝ → ℝ} {M : ℝ} (n : ℕ) (d : ∀ t, HasDerivAt f (g t) t) (z : f 0=0) (b : ∀ t ∈ Set.Icc (0:ℝ) 1, |g t|≤M*t^n) : ∀ t ∈ Set.Icc (0:ℝ) 1, |f t|≤M/(n+1)*t^(n+1) := fun t ht =>
  image_norm_le_of_norm_deriv_right_le_deriv_boundary (f:=f) (B:=fun t => M/(n+1)*t^(n+1)) (B':=fun t => M*t^n) (fun t _ => (d t).continuousAt.continuousWithinAt) (fun t _ => (d t).hasDerivWithinAt) (by simp [z]) (fun t => ((hasDerivAt_pow _ t).const_mul _).congr_deriv (by simp; field_simp)) (fun t h => b t ⟨h.1,h.2.le⟩) ht
def Fam (f : ℕ → ℝ → ℝ) (e : ℝ → ℝ → ℝ) := (∀ n q, HasDerivAt (f n) (-f (n+1) q) q) ∧ ∀ l u q, l≤q → q≤u → |f 3 q|≤e l u
lemma tay {f e} (F : Fam f e) {l u q d : ℝ} (a : q ∈ Set.Icc l u) (b : q+d ∈ Set.Icc l u) : |f 0 (q+d)-(f 0 q-f 1 q*d+f 2 q*d^2/2)|≤e l u*|d|^3/6 := by
  let g (n : ℕ) (t : ℝ) := f n (q+t*d)*(-d)^n
  have D n t : HasDerivAt (g n) (g (n+1) t) t := (((F.1 n _).comp t (((hasDerivAt_id t).mul_const d).const_add q)).mul_const _).congr_deriv (by simp only [g,id]; /-> n : ℕ;  t : ℝ  ⊢ -f (n + 1) (q + t * d) * (1 * d) * (-d) ^ n = f (n + 1) (q + t * d) * (-d) ^ (n + 1) -/ ring)
  have A := step (M:=e l u*|d|^3) 0 (fun t => (D 2 t).sub_const (g 2 0)) (by simp) (fun t h => by
    --> t : ℝ;  h : t ∈ Set.Icc 0 1  ⊢ |g (2 + 1) t| ≤ e l u * |d| ^ 3 * t ^ 0
    have := (convex_Icc l u).add_smul_mem a b h
    --> this : q + t • d ∈ Set.Icc l u
    simp [g]; gcongr; /-> ⊢ |f 3 (q + t * d)| ≤ e l u -/ exact F.2 _ _ _ this.1 this.2)
  --> A : ∀ t ∈ Set.Icc 0 1, |g 2 t - g 2 0| ≤ e l u * |d| ^ 3 / (↑0 + 1) * t ^ (0 + 1)
  have B := step (f:=fun t => g 1 t-g 1 0-t*g 2 0) _ (fun t => (((D 1 t).sub_const _).sub ((hasDerivAt_id t).mul_const _)).congr_deriv (by simp)) (by simp) A
  --> B : ∀ t ∈ Set.Icc 0 1, |g 1 t - g 1 0 - t * g 2 0| ≤ e l u * |d| ^ 3 / (↑0 + 1) / (↑(0 + 1) + 1) * t ^ (0 + 1 + 1)
  have C := step (f:=fun t => g 0 t-g 0 0-t*g 1 0-t^2*(g 2 0/2)) _ (fun t => ((((D 0 t).sub_const _).sub ((hasDerivAt_id t).mul_const _)).sub ((hasDerivAt_pow 2 t).mul_const _)).congr_deriv (by simp; ring)) (by simp) B 1 (by simp)
  --> C : |g 0 1 - g 0 0 - 1 * g 1 0 - 1 ^ 2 * (g 2 0 / 2)| ≤ e l u * |d| ^ 3 / (↑0 + 1) / (↑(0 + 1) + 1) / (↑(0 + 1 + 1) + 1) * 1 ^ (0 + 1 + 1 + 1)
  refine le_trans (le_of_eq ?_) (C.trans_eq ?_)
  --> ⊢ |f 0 (q + d) - (f 0 q - f 1 q * d + f 2 q * d ^ 2 / 2)| = |g 0 1 - g 0 0 - 1 * g 1 0 - 1 ^ 2 * (g 2 0 / 2)|
  · congr 1; simp [g]; /-> ⊢ f 0 (q + d) - (f 0 q - f 1 q * d + f 2 q * d ^ 2 / 2) = f 0 (q + d) - f 0 q + f 1 q * d - f 2 q * d ^ 2 / 2 -/ ring
  --> ⊢ e l u * |d| ^ 3 / (↑0 + 1) / (↑(0 + 1) + 1) / (↑(0 + 1 + 1) + 1) * 1 ^ (0 + 1 + 1 + 1) = e l u * |d| ^ 3 / 6
  · norm_num; /-> ⊢ e l u * |d| ^ 3 / 2 / 3 = e l u * |d| ^ 3 / 6 -/ ring
lemma famP (k) (h : 0<pa k) : Fam (fP k) (eP k) := by
  constructor
  --> ⊢ ∀ (n : ℕ) (q : ℝ), HasDerivAt (fP k n) (-fP k (n + 1) q) q
  · intro n q
    --> n : ℕ;  q : ℝ
    exact (((hasDerivAt_id q).const_mul (-pa k)).exp.const_mul _).congr_deriv (by simp [fP]; /-> ⊢ pc k * pa k ^ n * (rexp (-(pa k * q)) * pa k) = pc k * pa k ^ (n + 1) * rexp (-(pa k * q)) -/ ring)
  --> ⊢ ∀ (l u q : ℝ), l ≤ q → q ≤ u → |fP k 3 q| ≤ eP k l u
  · intro l u q a b; simp [fP,eP,abs_of_pos h]; /-> l u q : ℝ;  a : l ≤ q;  b : q ≤ u  ⊢ |pc k| * pa k ^ 3 * rexp (-(pa k * q)) ≤ |pc k| * pa k ^ 3 * rexp (-(pa k * l)) -/ gcongr
lemma famL (k) (h : 0<pa k) : Fam (fL k) (eL k) := by
  constructor
  --> ⊢ ∀ (n : ℕ) (q : ℝ), HasDerivAt (fL k n) (-fL k (n + 1) q) q
  · intro n q
    --> n : ℕ;  q : ℝ
    exact ((((famP k h).1 n q).mul_const _).mul (((hasDerivAt_id q).const_mul _).const_sub _)).congr_deriv (by simp [fL,fP]; /-> ⊢ -(pc k * pa k ^ (n + 1) * rexp (-(pa k * q)) * (kap * pa k) * (3 + 2 * ↑n - 2 * pa k * q)) + -(pc k * pa k ^ n * rexp (-(pa k * q)) * (kap * pa k) * (2 * pa k)) = -(pc k * pa k ^ (n + 1) * rexp (-(pa k * q)) * (kap * pa k) * (3 + 2 * (↑n + 1) - 2 * pa k * q)) -/ ring)
  --> ⊢ ∀ (l u q : ℝ), l ≤ q → q ≤ u → |fL k 3 q| ≤ eL k l u
  · intro l u q a b
    --> l u q : ℝ;  a : l ≤ q;  b : q ≤ u
    have A := (famP k h).2 l u q a b
    --> A : |fP k 3 q| ≤ eP k l u
    have := (abs_nonneg _).trans A
    --> this : 0 ≤ eP k l u
    have p : 0<kap*pa k := by unfold kap; /-> ⊢ 0 < 0.999864 * pa k -/ positivity
    rw [fL,eL,abs_mul,abs_mul,abs_of_pos p]; gcongr
    --> ⊢ |3 + 2 * ↑3 - 2 * pa k * q| ≤ max |9 - 2 * pa k * u| |9 - 2 * pa k * l|
    apply abs_le_max_abs_abs <;> push_cast <;> nlinarith
lemma boysD (n x) : HasDerivAt (boys n) (-boys (n+1) x) x := …  -- left out, as it's proved elsewhere
lemma brE (n) {x : ℝ} (h : 0<x) : br n x (exp (-x))=boys n x := by
  induction n with
  | zero =>
    --> ⊢ br 0 x (rexp (-x)) = boys 0 x
    have := intervalIntegral.integral_comp_mul_left (a:=0) (b:=1) (fun t => exp (-t^2)) (sqrt_pos.2 h).ne'
    --> this : ∫ (x_1 : ℝ) in 0..1, rexp (-(√x * x_1) ^ 2) = (√x)⁻¹ • ∫ (x : ℝ) in √x * 0..√x * 1, rexp (-x ^ 2)
    simp only [mul_pow,sq_sqrt h.le] at this
    --> this : ∫ (x_1 : ℝ) in 0..1, rexp (-(x * x_1 ^ 2)) = (√x)⁻¹ • ∫ (x : ℝ) in √x * 0..√x * 1, rexp (-x ^ 2)
    rw [br]; simp [boys,this,Numerics.erf]; field_simp
  | succ n ih =>
    --> ih : br n x (rexp (-x)) = boys n x  ⊢ br (n + 1) x (rexp (-x)) = boys (n + 1) x
    have A := (bint (2*n) x).const_mul (2*n+1)
    --> A : IntervalIntegrable (fun x_1 => (2 * ↑n + 1) * (x_1 ^ (2 * n) * rexp (-x * x_1 ^ 2))) volume 0 1
    have B := (bint (2*(n+1)) x).const_mul (2*x)
    --> B : IntervalIntegrable (fun x_1 => 2 * x * (x_1 ^ (2 * (n + 1)) * rexp (-x * x_1 ^ 2))) volume 0 1
    have := intervalIntegral.integral_eq_sub_of_hasDerivAt (f:=fun t : ℝ => t^(2*n+1)*exp (-x*t^2)) (fun t _ => ((hasDerivAt_pow _ t).mul ((hasDerivAt_pow 2 t).const_mul (-x)).exp).congr_deriv (by simp; ring)) (A.sub B)
    --> this : ∫ (y : ℝ) in 0..1, (2 * ↑n + 1) * (y ^ (2 * n) * rexp (-x * y ^ 2)) - 2 * x * (y ^ (2 * (n + 1)) * rexp (-x * y ^ 2)) = 1 ^ (2 * n + 1) * rexp (-x * 1 ^ 2) - 0 ^ (2 * n + 1) * rexp (-x * 0 ^ 2)
    rw [intervalIntegral.integral_sub A B,intervalIntegral.integral_const_mul,intervalIntegral.integral_const_mul] at this
    change _*boys n x-_*boys (n+1) x=_ at this
    --> this : (2 * ↑n + 1) * boys n x - 2 * x * boys (n + 1) x = …
    simp at this
    --> this : (2 * ↑n + 1) * boys n x - 2 * x * boys (n + 1) x = rexp (-x)
    rw [br]; simp [ih]; field_simp; /-> ⊢ (2 * (↑n + 1) - 1) * boys n x - rexp (-x) = 2 * x * boys (n + 1) x -/ linarith
lemma BFE (n s q) : BF n s q=BB n s q := by
  simp only [BF,BB]; split_ifs
  --> h✝ : 20000 * (q / s) < 1
  --> ⊢ 2 / √(π * s) * boys n (q / s) / s ^ n = 2 / √(π * s) * boys n (q / s) / s ^ n
  · rfl
  --> h✝ : ¬20000 * (q / s) < 1
  --> ⊢ 2 / √(π * s) * br n (q / s) (rexp (-(q / s))) / s ^ n = 2 / √(π * s) * boys n (q / s) / s ^ n
  · rw [brE]; /-> ⊢ 0 < q / s -/ linarith
lemma fVE (s k) : fV s k=fun n q => vc k*BB n (vs s k) q := by ext; /-> ⊢ fV s k x✝¹ x✝ = vc k * BB x✝¹ (vs s k) x✝ -/ rw [fV,BFE]
lemma famV (s k) (h : 0<vs s k) : Fam (fV s k) (eV s k) := by
  rw [fVE]
  --> ⊢ Fam (fun n q => vc k * BB n (vs s k) q) (eV s k)
  constructor
  --> ⊢ ∀ (n : ℕ) (q : ℝ), HasDerivAt ((fun n q => vc k * BB n (vs s k) q) n) (-(fun n q => vc k * BB n (vs s k) q) (n + 1) q) q
  · intro n q
    --> n : ℕ;  q : ℝ
    exact (((((boysD n _).comp q ((hasDerivAt_id q).div_const (vs s k))).const_mul _).div_const _).const_mul _).congr_deriv (by simp only [fV,BB,id]; /-> ⊢ vc k * (2 / √(π * vs s k) * (-boys (n + 1) (q / vs s k) * (1 / vs s k)) / vs s k ^ n) = -(vc k * (2 / √(π * vs s k) * boys (n + 1) (q / vs s k) / vs s k ^ (n + 1))) -/ ring)
  --> ⊢ ∀ (l u q : ℝ), l ≤ q → q ≤ u → |(fun n q => vc k * BB n (vs s k) q) 3 q| ≤ eV s k l u
  · intro l u q a b
    --> l u q : ℝ;  a : l ≤ q;  b : q ≤ u
    rw [eV,BFE,abs_mul,abs_of_pos (Bpos h _ _)]; unfold BB; gcongr
    --> ⊢ boys 3 (q / vs s k) ≤ boys 3 (l / vs s k)
    exact intervalIntegral.integral_mono_on zero_le_one (bint _ _) (bint _ _) fun t ⟨_,_⟩ => by gcongr
def li (g u : ℕ → ℝ) := ∑ i ∈ range 3, g i*u i
def qu (H : ℕ → ℕ → ℝ) (u : ℕ → ℝ) := ∑ i ∈ range 3, ∑ j ∈ range 3, H i j*u i*u j
lemma amul {a b c d : ℝ} (h : |a|≤c) (k : |b|≤d) : |a*b|≤c*d := by rw [abs_mul]; exact mul_le_mul h k (abs_nonneg _) ((abs_nonneg _).trans h)
lemma aadd {a b c d : ℝ} (h : |a|≤c) (k : |b|≤d) : |a+b|≤c+d := (abs_add_le _ _).trans (add_le_add h k)
lemma asum {n} {f g : ℕ → ℝ} (h : ∀ i<n, |f i|≤g i) : |∑ i ∈ range n, f i|≤∑ i ∈ range n, g i := (abs_sum_le_sum_abs _ _).trans (sum_le_sum fun i m => h i (mem_range.1 m))
section
variable {u : ℕ → ℝ} {h : ℝ} (U : ∀ i<3, |u i|≤h)
include U
lemma lib (g) : |li g u|≤∑ i ∈ range 3, |g i| *h := asum fun i m => amul le_rfl (U i m)
lemma qub (H) : |qu H u|≤∑ i ∈ range 3, ∑ j ∈ range 3, |H i j| *h*h := asum fun i m => asum fun j n => amul (amul le_rfl (U i m)) (U j n)
lemma term {f e} (F : Fam f e) (d : ℕ → ℝ) :
    let q := ∑ i ∈ range 3, d i^2; let a := 2*h*∑ i ∈ range 3, |d i|; let b := 3*h^2
    |f 0 (∑ i ∈ range 3, (d i+u i)^2)-(f 0 q-f 1 q*(2*li d u+li u u)+2*f 2 q*li d u^2)|≤|f 2 q|/2*((2*a+b)*b)+e (max 0 (q-a)) (q+a+b)*(a+b)^3/6 := by
  intro q a b
  --> q a b : ℝ
  --> ⊢ |f 0 (∑ i ∈ range 3, (d i + u i) ^ 2) - (f 0 q - f 1 q * (2 * li d u + li u u) + 2 * f 2 q * li d u ^ 2)| ≤ |f 2 q| / 2 * ((2 * a + b) * b) + e (max 0 (q - a)) (q + a + b) * (a + b) ^ 3 / 6
  have A : |2*li d u|≤a := (amul abs_two.le (lib U d)).trans_eq (by rw [← sum_mul]; /-> ⊢ 2 * ((∑ i ∈ range 3, |d i|) * h) = a -/ ring)
  have B : |li u u|≤b := (asum fun i m => amul (U i m) (U i m)).trans_eq (by simp [b,sq])
  have p : 0≤li u u := sum_nonneg fun _ _ => mul_self_nonneg _
  have E : ∑ i ∈ range 3, (d i+u i)^2=q+(2*li d u+li u u) := by simp [q,li,sum_range_succ]; /-> ⊢ (d 0 + u 0) ^ 2 + (d 1 + u 1) ^ 2 + (d 2 + u 2) ^ 2 = d 0 ^ 2 + d 1 ^ 2 + d 2 ^ 2 + (2 * (d 0 * u 0 + d 1 * u 1 + d 2 * u 2) + (u 0 * u 0 + u 1 * u 1 + u 2 * u 2)) -/ ring
  have ⟨_,_⟩ := abs_le.1 A; have ⟨_,_⟩ := abs_le.1 B
  --> left✝¹ : -a ≤ 2 * li d u;  right✝¹ : 2 * li d u ≤ a;  left✝ : -b ≤ li u u;  right✝ : li u u ≤ b
  have m : q ∈ Set.Icc (max 0 (q-a)) (q+a+b) := ⟨max_le (by positivity) (by linarith),by linarith⟩
  have T := tay F (d:=2*li d u+li u u) m ⟨max_le (by rw [← E]; positivity) (by linarith),by linarith⟩
  --> T : |f 0 (q + (2 * li d u + li u u)) - (f 0 q - f 1 q * (2 * li d u + li u u) + f 2 q * (2 * li d u + li u u) ^ 2 / 2)| ≤ e (max 0 (q - a)) (q + a + b) * |2 * li d u + li u u| ^ 3 / 6
  have := (abs_nonneg _).trans (F.2 _ _ _ m.1 m.2)
  --> this : 0 ≤ e (max 0 (q - a)) (q + a + b)
  have T' := T.trans (show _≤e (max 0 (q-a)) (q+a+b)*(a+b)^3/6 by gcongr; /-> ⊢ |2 * li d u + li u u| ≤ a + b -/ exact aadd A B)
  --> T' : |f 0 (q + (2 * li d u + li u u)) - (f 0 q - f 1 q * (2 * li d u + li u u) + f 2 q * (2 * li d u + li u u) ^ 2 / 2)| ≤ e (max 0 (q - a)) (q + a + b) * (a + b) ^ 3 / 6
  refine le_trans (le_of_eq ?_) (aadd (amul (a:=f 2 q/2) (by simp [abs_div]) (amul (aadd (amul abs_two.le A) B) B)) T')
  --> ⊢ … = |f 2 q / 2 * ((2 * (2 * li d u) + li u u) * li u u) + (f 0 (q + (2 * li d u + li u u)) - (f 0 q - f 1 q * (2 * li d u + li u u) + f 2 q * (2 * li d u + li u u) ^ 2 / 2))|
  rw [E]; congr 1; /-> ⊢ f 0 (q + (2 * li d u + li u u)) - … = … -/ ring
lemma model {n} {f : ℕ → ℕ → ℝ → ℝ} {e : ℕ → ℝ → ℝ → ℝ} (F : ∀ k<n, Fam (f k) (e k)) (d : ℕ → ℕ → ℝ) (c : ℝ) :
    let q k := ∑ i ∈ range 3, d k i^2; let a k := 2*h*∑ i ∈ range 3, |d k i|; let b := 3*h^2
    |(c+∑ k ∈ range n, f k 0 (∑ i ∈ range 3, (d k i+u i)^2))-((c+∑ k ∈ range n, f k 0 (q k))+li (fun i => -2*∑ k ∈ range n, f k 1 (q k)*d k i) u+qu (fun i j => 2*∑ k ∈ range n, f k 2 (q k)*d k i*d k j-if i=j then ∑ k ∈ range n, f k 1 (q k) else 0) u)|≤∑ k ∈ range n, (|f k 2 (q k)|/2*((2*a k+b)*b)+e k (max 0 (q k-a k)) (q k+a k+b)*(a k+b)^3/6) := by
  intro q a b
  --> q a : ℕ → ℝ;  b : ℝ
  --> ⊢ |c + ∑ k ∈ range n, f k 0 (∑ i ∈ range 3, (d k i + u i) ^ 2) - (c + ∑ k ∈ range n, f k 0 (q k) + li (fun i => -2 * ∑ k ∈ range n, f k 1 (q k) * d k i) u + qu (fun i j => 2 * ∑ k ∈ range n, f k 2 (q k) * d k i * d k j - if i = j then ∑ k ∈ range n, f k 1 (q k) else 0) u)| ≤ ∑ k ∈ range n, (|f k 2 (q k)| / 2 * ((2 * a k + b) * b) + e k (max 0 (q k - a k)) (q k + a k + b) * (a k + b) ^ 3 / 6)
  refine le_trans (le_of_eq ?_) (asum fun k m => term U (F k m) (d k))
  --> ⊢ … = |∑ i ∈ range n, (f i 0 (∑ i_1 ∈ range 3, (d i i_1 + u i_1) ^ 2) - (f i 0 (∑ i_1 ∈ range 3, d i i_1 ^ 2) - f i 1 (∑ i_1 ∈ range 3, d i i_1 ^ 2) * (2 * li (d i) u + li u u) + 2 * f i 2 (∑ i_1 ∈ range 3, d i i_1 ^ 2) * li (d i) u ^ 2))|
  congr 1; clear F
  induction n with
  --> ⊢ c + ∑ k ∈ range 0, … - (c + ∑ k ∈ range 0, f k 0 (q k) + li (fun i => -2 * ∑ k ∈ range 0, f k 1 (q k) * d k i) u + qu (fun i j => 2 * ∑ k ∈ range 0, f k 2 (q k) * d k i * d k j - if i = j then ∑ k ∈ range 0, f k 1 (q k) else 0) u) = ∑ i ∈ range 0, …
  | zero => simp [li,qu]
  | succ n ih =>
    --> ⊢ c + ∑ k ∈ range (n + 1), … - (c + ∑ k ∈ range (n + 1), f k 0 (q k) + li (fun i => -2 * ∑ k ∈ range (n + 1), f k 1 (q k) * d k i) u + qu (fun i j => 2 * ∑ k ∈ range (n + 1), f k 2 (q k) * d k i * d k j - if i = j then ∑ k ∈ range (n + 1), f k 1 (q k) else 0) u) = ∑ i ∈ range (n + 1), …
    simp only [sum_range_succ _ n]; rw [← ih]; simp [li,qu,q,sum_range_succ]; ring
lemma comb {P L V p l v ep el ev : ℝ} {gp gl gv Hp Hl Hv} (a : |P-(p+li gp u+qu Hp u)|≤ep) (b : |L-(l+li gl u+qu Hl u)|≤el) (c : |V-(v+li gv u+qu Hv u)|≤ev) :
    let G (g : ℕ → ℝ) := ∑ i ∈ range 3, |g i| *h; let K (H : ℕ → ℕ → ℝ) := ∑ i ∈ range 3, ∑ j ∈ range 3, |H i j| *h*h
    0 < min (p-G gp-K Hp-ep) (l+v*p-G (fun i => gl i+v*gp i+p*gv i)-K (fun i j => Hl i j+v*Hp i j+p*Hv i j+gv i*gp j)-(el+G gv*K Hp+K Hv*G gp+K Hv*K Hp+ev*(|p|+G gp+K Hp+ep)+ep*(|v|+G gv+K Hv))) → 0<P ∧ 0≤L+V*P := by
  intro G K z
  --> G : (ℕ → ℝ) → ℝ;  K : (ℕ → ℕ → ℝ) → ℝ
  --> z : 0 < min (p - G gp - K Hp - ep) (((l + v * p - G fun i => gl i + v * gp i + p * gv i) - K fun i j => Hl i j + v * Hp i j + p * Hv i j + gv i * gp j) - (el + G gv * K Hp + K Hv * G gp + K Hv * K Hp + ev * (|p| + G gp + K Hp + ep) + ep * (|v| + G gv + K Hv)))
  have ⟨z1,z2⟩ := lt_min_iff.1 z
  --> z1 : 0 < p - G gp - K Hp - ep
  --> z2 : 0 < ((l + v * p - G fun i => gl i + v * gp i + p * gv i) - K fun i j => Hl i j + v * Hp i j + p * Hv i j + gv i * gp j) - (el + G gv * K Hp + K Hv * G gp + K Hv * K Hp + ev * (|p| + G gp + K Hp + ep) + ep * (|v| + G gv + K Hv))
  have A g : |li g u|≤G g := lib U g
  have B g : |qu g u|≤K g := qub U g
  have N {a b : ℝ} (h : |a|≤b) := (abs_le.1 h).1
  --> N : ∀ {a b : ℝ}, |a| ≤ b → -b ≤ a
  have e : li (fun i => gl i+v*gp i+p*gv i) u+qu (fun i j => Hl i j+v*Hp i j+p*Hv i j+gv i*gp j) u=li gl u+v*li gp u+p*li gv u+qu Hl u+v*qu Hp u+p*qu Hv u+li gv u*li gp u := by simp [li,qu,sum_range_succ]; ring
  constructor
  --> ⊢ 0 < P
  · linarith [N a,N (A gp),N (B Hp)]
  --> ⊢ 0 ≤ L + V * P
  · linarith [N b,N (A fun i => gl i+v*gp i+p*gv i),N (B fun i j => Hl i j+v*Hp i j+p*Hv i j+gv i*gp j),N (amul (A gv) (B Hp)),N (amul (B Hv) (A gp)),N (amul (B Hv) (B Hp)),N (amul c (aadd (aadd (aadd (le_refl |p|) (A gp)) (B Hp)) a)),N (amul a (aadd (aadd (le_refl |v|) (A gv)) (B Hv)))]
end
def PP (x : Space) := p0+∑ k ∈ range np, fP k 0 (‖x-pt (pR k)‖^2)
def LL (x : Space) := ∑ k ∈ range np, fL k 0 (‖x-pt (pR k)‖^2)
def VV (s : ℝ) (x : Space) := -BB 0 (s+s) 0/2-en+∑ k ∈ range (7+nb), fV s k 0 (‖x-pt (vR k)‖^2)
def OK (x) := ∃ s>0, 0<PP x ∧ 0≤LL x+VV s x*PP x
lemma vsp (F : Facts) {s k} (h : 0<s) (m : k<7+nb) : 0<vs s k := by
  unfold vs dl2; split_ifs
  --> h✝ : k < 7  ⊢ 0 < 25e-14
  · norm_num
  --> h✝ : ¬k < 7  ⊢ 0 < s + bs (k - 7)
  · exact add_pos h (F.2.2.2.2.1 _ (by omega))
lemma join {A B v v' e e' : ℝ} {g g' H H'} {u o : ℕ → ℝ} (a : |A-(v+li g (fun i => u i-o i)+qu H (fun i => u i-o i))|≤e) (b : |B-(v'+li g' u+qu H' u)|≤e') :
    |A+B-((v+(v'+li g' o+qu H' o))+li (fun i => g i+g' i+∑ j ∈ range 3, (H' i j+H' j i)*o j) (fun i => u i-o i)+qu (fun i j => H i j+H' i j) (fun i => u i-o i))|≤e+e' := by
  refine le_trans (le_of_eq ?_) (aadd a b)
  --> ⊢ … = |A - ((v + li g fun i => u i - o i) + qu H fun i => u i - o i) + (B - (v' + li g' u + qu H' u))|
  congr 1; simp only [li,qu,sum_range_succ,sum_range_zero]; ring
lemma psum {m n : ℕ} {p q : ℕ → ℕ} (h : m≤n ∧ ∀ k<n, p k<n ∧ q (p k)=k) (f : ℕ → ℝ) : ∑ k ∈ range n, f k=∑ k ∈ range m, f (p k)+∑ k ∈ range (n-m), f (p (m+k)) := by
  rw [← sum_range_add (fun k => f (p k)),Nat.add_sub_cancel' h.1,sum_range,sum_range]
  --> ⊢ ∑ i, f ↑i = ∑ i, f (p ↑i)
  have : Function.Injective fun k : Fin n => (⟨p k,(h.2 k k.2).1⟩ : Fin n) := fun a b e => Fin.ext (by rw [← (h.2 a a.2).2,Fin.mk.inj e,(h.2 b b.2).2])
  exact (this.bijective_of_finite.sum_comp fun k => f k).symm
lemma grid {u h : ℝ} {m : ℕ} (p : 0 < m) (k : |u|≤h) : ∃ a : ℕ, a < m ∧ |u-((2*a+1)*(h/m)-h)|≤h/m := by
  have ⟨_,_⟩ := abs_le.1 k
  --> left✝ : -h ≤ u;  right✝ : u ≤ h
  have H (d : ℝ) : ∀ n : ℕ, 1≤n → u+h≤2*(n*d) → ∃ a : ℕ, a<n ∧ |u-((2*a+1)*d-h)|≤d := by
    refine Nat.le_induction (fun l => ⟨0,one_pos,?_⟩) fun n _ ih l => ?_
    --> l : u + h ≤ 2 * (↑1 * d)  ⊢ |u - ((2 * ↑0 + 1) * d - h)| ≤ d
    · rw [abs_le]; push_cast at *; /-> l : u + h ≤ 2 * (1 * d)  ⊢ -d ≤ u - ((2 * 0 + 1) * d - h) ∧ u - ((2 * 0 + 1) * d - h) ≤ d -/ constructor <;> linarith
    --> n : ℕ;  x✝ : 1 ≤ n;  ih : u + h ≤ 2 * (↑n * d) → ∃ a < n, |u - ((2 * ↑a + 1) * d - h)| ≤ d
    --> l : u + h ≤ 2 * (↑(n + 1) * d)  ⊢ ∃ a < n + 1, |u - ((2 * ↑a + 1) * d - h)| ≤ d
    by_cases c : u+h≤2*(n*d)
    --> c : u + h ≤ 2 * (↑n * d)
    · obtain ⟨a,b,e⟩ := ih c; /-> a : ℕ;  b : a < n;  e : |u - ((2 * ↑a + 1) * d - h)| ≤ d -/ exact ⟨a,by omega,e⟩
    --> c : ¬u + h ≤ 2 * (↑n * d)
    refine ⟨n,by omega,?_⟩; rw [abs_le]; push_cast at *; /-> l : u + h ≤ 2 * ((↑n + 1) * d)  ⊢ -d ≤ u - ((2 * ↑n + 1) * d - h) ∧ u - ((2 * ↑n + 1) * d - h) ≤ d -/ constructor <;> linarith
  exact H _ m p (by rw [mul_div_cancel₀ _ (by positivity)]; /-> ⊢ u + h ≤ 2 * h -/ linarith)
lemma cnt {m a b c : ℕ} {f : ℕ → ℕ → ℕ → ℝ} (h : ((∑ a ∈ range m, ∑ b ∈ range m, ∑ c ∈ range m, if 0<f a b c then 0 else 1 : ℕ):ℝ)=0) (A : a < m) (B : b < m) (C : c < m) : 0<f a b c := by
  simp only [Nat.cast_eq_zero,sum_eq_zero_iff,mem_range] at h
  --> h : ∀ i < m, ∀ i_1 < m, ∀ i_2 < m, (if 0 < f i i_1 i_2 then 0 else 1) = 0
  simpa using h a A b B c C
lemma cellok (F : Facts) {x y z h s t m} (p : 0<s) (pm : 0 < m) (pP : mP t≤np ∧ ∀ k<np, iP t k<np ∧ jP t (iP t k)=k) (pV : mV t≤7+nb ∧ ∀ k<7+nb, iV t k<7+nb ∧ jV t (iV t k)=k) (C : cell x y z h s t m=0) (w : ℕ → ℝ) (U : ∀ i<3, |w i-sel x y z i|≤h) : OK (pt w) := by
  have A k m := (F.2.2.2.1 k m).1
  --> A : ∀ k < np, 0 < pa k
  obtain ⟨a,a1,a2⟩ := grid pm (U 0 (by simp))
  --> a : ℕ;  a1 : a < m;  a2 : |w 0 - sel x y z 0 - ((2 * ↑a + 1) * (h / ↑m) - h)| ≤ h / ↑m
  obtain ⟨b,b1,b2⟩ := grid pm (U 1 (by simp))
  --> b : ℕ;  b1 : b < m;  b2 : |w 1 - sel x y z 1 - ((2 * ↑b + 1) * (h / ↑m) - h)| ≤ h / ↑m
  obtain ⟨c,c1,c2⟩ := grid pm (U 2 (by simp))
  --> c : ℕ;  c1 : c < m;  c2 : |w 2 - sel x y z 2 - ((2 * ↑c + 1) * (h / ↑m) - h)| ≤ h / ↑m
  let o i := (2*sel a b c i+1)*(h/m)-h
  have U' : ∀ i<3, |w i-sel x y z i-o i|≤h/m := by intro i _; interval_cases i; /-> i : ℕ;  a✝ : 0 < 3  ⊢ |w 0 - sel x y z 0 - o 0| ≤ h / ↑m -/ exacts [a2,b2,c2]
  have Z := cnt C a1 b1 c1
  have := comb U' (join (model U' (n:=mP t) (fun k m => famP _ (A _ (pP.2 k (by omega)).1)) (fun k i => (sel x y z i+o i)-pR (iP t k) i) p0) (model U (n:=np-mP t) (fun k m => famP _ (A _ (pP.2 (mP t+k) (by omega)).1)) (fun k i => sel x y z i-pR (iP t (mP t+k)) i) 0)) (join (model U' (n:=mP t) (fun k m => famL _ (A _ (pP.2 k (by omega)).1)) (fun k i => (sel x y z i+o i)-pR (iP t k) i) 0) (model U (n:=np-mP t) (fun k m => famL _ (A _ (pP.2 (mP t+k) (by omega)).1)) (fun k i => sel x y z i-pR (iP t (mP t+k)) i) 0)) (join (model U' (n:=mV t) (fun k m => famV s _ (vsp F p (pV.2 k (by omega)).1)) (fun k i => (sel x y z i+o i)-vR (iV t k) i) (-BB 0 (s+s) 0/2-en)) (model U (n:=7+nb-mV t) (fun k m => famV s _ (vsp F p (pV.2 (mV t+k) (by omega)).1)) (fun k i => sel x y z i-vR (iV t (mV t+k)) i) 0)) Z
  have e (a b c d : ℝ) : a+b-c+(d-a-b)=d-c := by ring
  refine ⟨s,p,?_⟩
  --> ⊢ 0 < PP (pt w) ∧ 0 ≤ LL (pt w) + VV s (pt w) * PP (pt w)
  rw [PP,LL,VV,psum pP,psum pP,psum pV]
  simp only [e,sub_add_sub_cancel',zero_add] at this
  simpa only [ptq,add_assoc] using this
lemma far (F : Facts) (w : ℕ → ℝ) (i) (m : i<3) (h : 1099511627776 < |w i|) : OK (pt w) := by
  have ⟨_,_,_,a,_,b,⟨c1,c2,c3,c4,c5⟩,_⟩ := F
  --> left✝³ : ∀ a < nu, 0 < ua a;  left✝² : ∀ i < 16, 0 < uN i
  --> left✝¹ : ∑ i ∈ range 16, (uT i / 2 + (∑ j ∈ range i, uW i j - ∑ n ∈ range 7, nZ n * uV i n)) + EN < hi
  --> a : ∀ k < np, 0 < pa k ∧ ∀ i < 3, |pR k i| ≤ 100;  left✝ : ∀ k < nb, 0 < bs k
  --> b : ∀ k < 7 + nb, ∀ i < 3, |vR k i| ≤ 100;  c1 : ∑ k ∈ range np, |pc k| / pa k ≤ 10000
  --> c2 : ∑ k ∈ range np, |pc k| ≤ 10000;  c3 : ∑ k ∈ range (7 + nb), |vc k| ≤ 10000;  c4 : 1e-12 ≤ p0
  --> c5 : 1 ≤ -BB 0 (1.0 + 1.0) 0 / 2 - en
  have R (r : ℕ → ℝ) (k : |r i|≤100) : 1e12≤‖pt w-pt r‖ := by
    have : |w i-r i|≤_ := PiLp.norm_apply_le (pt w-pt r) ⟨i,m⟩
    --> this : |w i - r i| ≤ ‖pt w - pt r‖
    linarith [abs_sub_abs_le_abs_sub (w i) (r i)]
  have T k (n : k<np) : |fP k 0 (‖pt w-pt (pR k)‖^2)|≤|pc k|/pa k*1e-24 ∧ |fL k 0 (‖pt w-pt (pR k)‖^2)|≤|pc k| *4e-24 := by
    have Q : 1e24≤‖pt w-pt (pR k)‖^2 := by nlinarith only [R _ ((a k n).2 i m)]
    generalize ‖pt w-pt (pR k)‖^2=q at Q
    --> q : ℝ;  Q : 1e24 ≤ q  ⊢ |fP k 0 q| ≤ |pc k| / pa k * 1e-24 ∧ |fL k 0 q| ≤ |pc k| * 4e-24
    have p := (a k n).1
    --> p : 0 < pa k
    have y : 0≤pa k*q := by positivity
    have e := quadratic_le_exp_of_nonneg y
    --> e : 1 + pa k * q + (pa k * q) ^ 2 / 2 ≤ rexp (pa k * q)
    have z := mul_le_mul_of_nonneg_left Q p.le
    --> z : pa k * 1e24 ≤ pa k * q
    constructor
    --> ⊢ |fP k 0 q| ≤ |pc k| / pa k * 1e-24
    · calc _=|pc k|/pa k*(pa k/exp (pa k*q)) := by simp [fP,exp_neg]; /-> ⊢ |pc k| * (rexp (pa k * q))⁻¹ = |pc k| / pa k * (pa k / rexp (pa k * q)) -/ field_simp
        _≤_ := by gcongr; rw [div_le_iff₀ (exp_pos _)]; /-> ⊢ pa k ≤ 1e-24 * rexp (pa k * q) -/ linarith [sq_nonneg (pa k*q)]
    --> ⊢ |fL k 0 q| ≤ |pc k| * 4e-24
    · have t : |3-2*pa k*q|≤3+2*pa k*q := abs_le.2 ⟨by linarith,by linarith⟩
      calc _=|pc k| *(|kap| *pa k*|3-2*pa k*q|/exp (pa k*q)) := by simp [fL,fP,exp_neg,abs_of_pos p]; /-> ⊢ |pc k| * (rexp (pa k * q))⁻¹ * (|kap| * pa k) * |3 - 2 * pa k * q| = … -/ ring
        _≤|pc k| *(1*pa k*(3+2*pa k*q)/exp (pa k*q)) := by gcongr; /-> ⊢ |kap| ≤ 1 -/ norm_num [kap]
        _≤_ := by gcongr; rw [div_le_iff₀ (exp_pos _)]; /-> ⊢ 1 * pa k * (3 + 2 * pa k * q) ≤ 4e-24 * rexp (pa k * q) -/ linarith [mul_le_mul_of_nonneg_left z y]
  have A := asum fun k n => (T k n).1
  --> A : |∑ i ∈ range np, fP i 0 (‖pt w - pt (pR i)‖ ^ 2)| ≤ ∑ i ∈ range np, |pc i| / pa i * 1e-24
  have B := asum fun k n => (T k n).2
  --> B : |∑ i ∈ range np, fL i 0 (‖pt w - pt (pR i)‖ ^ 2)| ≤ ∑ i ∈ range np, |pc i| * 4e-24
  have C := asum (n:=7+nb) (f:=fun k => fV 1 k 0 (‖pt w-pt (vR k)‖^2)) (g:=fun k => |vc k| *(1/1e12)) fun k n => by
    --> k : ℕ;  n : k < 7 + nb  ⊢ |fV 1 k 0 (‖pt w - pt (vR k)‖ ^ 2)| ≤ |vc k| * (1 / 1e12)
    have p := vsp F one_pos n
    --> p : 0 < vs 1 k
    have r := R _ (b k n i m)
    --> r : 1e12 ≤ ‖pt w - pt (vR k)‖
    refine amul le_rfl ?_
    --> ⊢ |BF 0 (vs 1 k) (‖pt w - pt (vR k)‖ ^ 2)| ≤ 1 / 1e12
    rw [BFE,← KB p,abs_of_pos (Kpos p _ _)]
    --> ⊢ KK (vs 1 k) (pt w) (pt (vR k)) ≤ 1 / 1e12
    exact (Kle p (fun e => by rw [e] at r; norm_num at r)).trans (by gcongr)
  --> C : |∑ i ∈ range (7 + nb), fV 1 i 0 (‖pt w - pt (vR i)‖ ^ 2)| ≤ ∑ i ∈ range (7 + nb), |vc i| * (1 / 1e12)
  rw [← sum_mul,abs_le] at A B C
  --> A : -((∑ i ∈ range np, |pc i| / pa i) * 1e-24) ≤ … ∧ ∑ i ∈ range np, fP i 0 (‖pt w - pt (pR i)‖ ^ 2) ≤ (∑ i ∈ range np, |pc i| / pa i) * 1e-24
  --> B : -((∑ i ∈ range np, |pc i|) * 4e-24) ≤ … ∧ ∑ i ∈ range np, fL i 0 (‖pt w - pt (pR i)‖ ^ 2) ≤ (∑ i ∈ range np, |pc i|) * 4e-24
  --> C : -((∑ i ∈ range (7 + nb), |vc i|) * (1 / 1e12)) ≤ … ∧ ∑ i ∈ range (7 + nb), fV 1 i 0 (‖pt w - pt (vR i)‖ ^ 2) ≤ (∑ i ∈ range (7 + nb), |vc i|) * (1 / 1e12)
  rw [show (1.0:ℝ)=1 by norm_num] at c5
  --> c5 : 1 ≤ -BB 0 (1 + 1) 0 / 2 - en
  have P : 1e-13≤PP (pt w) := by unfold PP; /-> ⊢ 1e-13 ≤ p0 + ∑ k ∈ range np, fP k 0 (‖pt w - pt (pR k)‖ ^ 2) -/ linarith [A.1]
  have L : -1e-15≤LL (pt w) := by unfold LL; /-> ⊢ -1e-15 ≤ ∑ k ∈ range np, fL k 0 (‖pt w - pt (pR k)‖ ^ 2) -/ linarith [B.1]
  have V : 1/2≤VV 1 (pt w) := by unfold VV; /-> ⊢ 1 / 2 ≤ -BB 0 (1 + 1) 0 / 2 - en + ∑ k ∈ range (7 + nb), fV 1 k 0 (‖pt w - pt (vR k)‖ ^ 2) -/ linarith [C.1]
  exact ⟨1,one_pos,by linarith,by nlinarith only [P,L,V]⟩
lemma allok (F : Facts) (x) : OK x := by
  obtain ⟨w,rfl⟩ : ∃ w, pt w=x := ⟨sel (x 0) (x 1) (x 2),by ext i; /-> i : Fin 3  ⊢ (pt (sel (x.ofLp 0) (x.ofLp 1) (x.ofLp 2))).ofLp i = x.ofLp i -/ fin_cases i <;> rfl⟩
  --> ⊢ OK (pt w)
  have ⟨_,_,_,_,_,_,_,_,⟨r0,r1,r2,r3,r4⟩,T,_⟩ := F
  --> left✝⁷ : ∀ a < nu, 0 < ua a;  left✝⁶ : ∀ i < 16, 0 < uN i
  --> left✝⁵ : ∑ i ∈ range 16, (uT i / 2 + (∑ j ∈ range i, uW i j - ∑ n ∈ range 7, nZ n * uV i n)) + EN < hi
  --> left✝⁴ : ∀ k < np, 0 < pa k ∧ ∀ i < 3, |pR k i| ≤ 100;  left✝³ : ∀ k < nb, 0 < bs k
  --> left✝² : ∀ k < 7 + nb, ∀ i < 3, |vR k i| ≤ 100
  --> left✝¹ : ∑ k ∈ range np, |pc k| / pa k ≤ 10000 ∧ ∑ k ∈ range np, |pc k| ≤ 10000 ∧ ∑ k ∈ range (7 + nb), |vc k| ≤ 10000 ∧ 1e-12 ≤ p0 ∧ 1 ≤ -BB 0 (1.0 + 1.0) 0 / 2 - en
  --> left✝ : lo ≤ 16 * en + EN - (∑ a ∈ range nb, ∑ b ∈ range nb, bc a * bc b * BB 0 (bs a + bs b) (∑ i ∈ range 3, (bR a i - bR b i) ^ 2)) / 2
  --> r0 : 0 < nt;  r1 : tx 0 = 0;  r2 : ty 0 = 0;  r3 : tz 0 = 0;  r4 : th 0 = 1099511627776
  --> right✝ : (-171.6889 ≤ lo ∧ hi ≤ -135.5431) ∧ True
  have S {a b h : ℝ} (k : |a-b|≤h) : ∃ i<2, |a-(b+sg i*h/2)|≤h/2 := by
    have ⟨_,_⟩ := abs_le.1 k
    --> left✝ : -h ≤ a - b;  right✝ : a - b ≤ h
    rcases le_total a b with l|l
    --> l : a ≤ b
    · refine ⟨0,by simp,?_⟩; rw [show sg 0= -1 from rfl,abs_le]; /-> ⊢ -(h / 2) ≤ a - (b + -1 * h / 2) ∧ a - (b + -1 * h / 2) ≤ h / 2 -/ constructor <;> linarith
    --> l : b ≤ a
    · refine ⟨1,by simp,?_⟩; rw [show sg 1=1 from rfl,abs_le]; /-> ⊢ -(h / 2) ≤ a - (b + 1 * h / 2) ∧ a - (b + 1 * h / 2) ≤ h / 2 -/ constructor <;> linarith
  have H n : ∀ t<nt, nt≤t+n → (∀ i<3, |w i-sel (tx t) (ty t) (tz t) i|≤th t) → OK (pt w) := by
    induction n with
    --> ⊢ ∀ t < nt, nt ≤ t + 0 → (∀ i < 3, |w i - sel (tx t) (ty t) (tz t) i| ≤ th t) → OK (pt w)
    | zero => intros; /-> a✝² : t✝ < nt;  a✝¹ : nt ≤ t✝ + 0;  a✝ : ∀ i < 3, |w i - sel (tx t✝) (ty t✝) (tz t✝) i| ≤ th t✝ -/ omega
    | succ n ih =>
      --> ih : ∀ t < nt, nt ≤ t + n → (∀ i < 3, |w i - sel (tx t) (ty t) (tz t) i| ≤ th t) → OK (pt w)
      --> ⊢ ∀ t < nt, nt ≤ t + (n + 1) → (∀ i < 3, |w i - sel (tx t) (ty t) (tz t) i| ≤ th t) → OK (pt w)
      intro t m l U
      --> t : ℕ;  m : t < nt;  l : nt ≤ t + (n + 1);  U : ∀ i < 3, |w i - sel (tx t) (ty t) (tz t) i| ≤ th t
      rcases T t m with ⟨_,p,p1,p2,p3,c⟩|⟨p,C⟩
      --> left✝ : ch t = 0;  p : 0 < ts t;  p1 : 0 < tm t
      --> p2 : mP (cl t) ≤ np ∧ ∀ k < np, iP (cl t) k < np ∧ jP (cl t) (iP (cl t) k) = k
      --> p3 : mV (cl t) ≤ 7 + nb ∧ ∀ k < 7 + nb, iV (cl t) k < 7 + nb ∧ jV (cl t) (iV (cl t) k) = k
      --> c : cell (tx t) (ty t) (tz t) (th t) (ts t) (cl t) (tm t) = 0
      · exact cellok F p p1 p2 p3 c w U
      --> p : t < ch t
      --> C : ∀ a < 2, ∀ b < 2, ∀ c < 2, ch t + 4 * a + 2 * b + c < nt ∧ th (ch t + 4 * a + 2 * b + c) = th t / 2 ∧ tx (ch t + 4 * a + 2 * b + c) = tx t + sg a * th t / 2 ∧ ty (ch t + 4 * a + 2 * b + c) = ty t + sg b * th t / 2 ∧ tz (ch t + 4 * a + 2 * b + c) = tz t + sg c * th t / 2
      obtain ⟨a,a1,a2⟩ := S (U 0 (by simp))
      --> a : ℕ;  a1 : a < 2;  a2 : |w 0 - (sel (tx t) (ty t) (tz t) 0 + sg a * th t / 2)| ≤ th t / 2
      obtain ⟨b,b1,b2⟩ := S (U 1 (by simp))
      --> b : ℕ;  b1 : b < 2;  b2 : |w 1 - (sel (tx t) (ty t) (tz t) 1 + sg b * th t / 2)| ≤ th t / 2
      obtain ⟨c,c1,c2⟩ := S (U 2 (by simp))
      --> c : ℕ;  c1 : c < 2;  c2 : |w 2 - (sel (tx t) (ty t) (tz t) 2 + sg c * th t / 2)| ≤ th t / 2
      obtain ⟨e0,e1,e2,e3,e4⟩ := C a a1 b b1 c c1
      --> e0 : ch t + 4 * a + 2 * b + c < nt;  e1 : th (ch t + 4 * a + 2 * b + c) = th t / 2
      --> e2 : tx (ch t + 4 * a + 2 * b + c) = tx t + sg a * th t / 2
      --> e3 : ty (ch t + 4 * a + 2 * b + c) = ty t + sg b * th t / 2
      --> e4 : tz (ch t + 4 * a + 2 * b + c) = tz t + sg c * th t / 2
      refine ih _ e0 (by omega) fun i hi => ?_
      --> i : ℕ;  hi : i < 3
      --> ⊢ |w i - sel (tx (ch t + 4 * a + 2 * b + c)) (ty (ch t + 4 * a + 2 * b + c)) (tz (ch t + 4 * a + 2 * b + c)) i| ≤ th (ch t + 4 * a + 2 * b + c)
      rw [e1,e2,e3,e4]; interval_cases i; /-> hi : 0 < 3  ⊢ |w 0 - sel (tx t + sg a * th t / 2) (ty t + sg b * th t / 2) (tz t + sg c * th t / 2) 0| ≤ th t / 2 -/ exacts [a2,b2,c2]
  by_contra N
  --> N : ¬OK (pt w)  ⊢ False
  refine N (H nt 0 r0 (by simp) fun i m => ?_)
  --> i : ℕ;  m : i < 3  ⊢ |w i - sel (tx 0) (ty 0) (tz 0) i| ≤ th 0
  simpa [r1,r2,r3,r4,sel] using mt (far F w i m) N
section
variable {ψ : XX → ℝ} (S : particles.IsState ψ)
include S
lemma ic {f : XX → ℝ} (c : Continuous f) : Integrable fun x => f x*ψ x^2 := by
  simp only [sq]
  --> ⊢ Integrable (fun x => f x * (ψ x * ψ x)) volume
  exact (c.mul (S.1.continuous.mul S.1.continuous)).integrable_of_hasCompactSupport S.2.1.mul_left.mul_left
lemma Dc (i k) : Continuous (DD ψ i k) := (S.1.continuous_fderiv (by simp)).clm_apply continuous_const
lemma Di (i k) : Integrable fun x => DD ψ i k x^2 := by
  simp only [sq]
  --> ⊢ Integrable (fun x => DD ψ i k x * DD ψ i k x) volume
  exact ((Dc S i k).mul (Dc S i k)).integrable_of_hasCompactSupport (S.2.1.fderiv_apply ℝ _).mul_left
lemma ibp (i k) {f g : Space → ℝ} (c : Differentiable ℝ f) (cg : Continuous g) (d : ∀ x, HasDerivAt (fun t : ℝ => f (x+t • ee k)) (g x+f x^2) 0) : ∫ x : XX, g (x i)*ψ x^2≤∫ x, DD ψ i k x^2 := by
  have cf := c.continuous; have cp := S.1.continuous; have cd := Dc S i k
  --> cf : Continuous f;  cp : Continuous ψ;  cd : Continuous (DD ψ i k)
  have dp : Differentiable ℝ ψ := S.1.differentiable (by simp)
  have I : Integrable fun x : XX => f (x i)*(2*ψ x*DD ψ i k x) := Continuous.integrable_of_hasCompactSupport (by fun_prop) S.2.1.mul_left.mul_right.mul_left
  have J := ic S (f:=fun x => g (x i)+f (x i)^2) (by fun_prop)
  --> J : Integrable (fun x => (g (x i) + f (x i) ^ 2) * ψ x ^ 2) volume
  have E := integral_bilinear_hasLineDerivAt_right_eq_neg_left_of_integrable (μ:=volume) (B:=ContinuousLinearMap.mul ℝ ℝ) (f:=fun x : XX => f (x i)) (f':=fun x => g (x i)+f (x i)^2) (g:=fun x => ψ x^2) (g':=fun x => 2*ψ x*DD ψ i k x) (v:=Pi.single i (ee k)) J I (ic S (by fun_prop)) (fun x _ => by simpa [HasLineDerivAt] using d (x i)) (fun x _ => ((lineD dp x _).pow 2).congr_deriv (by simp [DD]))
  --> E : ∫ (x : XX), ((ContinuousLinearMap.mul ℝ ℝ) (f (x i))) (2 * ψ x * DD ψ i k x) = -∫ (x : XX), ((ContinuousLinearMap.mul ℝ ℝ) (g (x i) + f (x i) ^ 2)) (ψ x ^ 2)
  have H := (HI.add ⟨I,E⟩ ⟨J,rfl⟩).add ⟨Di S i k,rfl⟩
  --> H : HI (fun x => f (x i) * (2 * ψ x * DD ψ i k x) + (g (x i) + f (x i) ^ 2) * ψ x ^ 2 + DD ψ i k x ^ 2) (((-∫ (x : XX), ((ContinuousLinearMap.mul ℝ ℝ) (g (x i) + f (x i) ^ 2)) (ψ x ^ 2)) + ∫ (x : XX), (g (x i) + f (x i) ^ 2) * ψ x ^ 2) + ∫ (x : XX), DD ψ i k x ^ 2)
  refine (integral_mono (ic S (by fun_prop)) H.1 fun x => ?_).trans (H.2.trans (by simp [add_mul])).le
  --> x : XX
  --> ⊢ g (x i) * ψ x ^ 2 ≤ f (x i) * (2 * ψ x * DD ψ i k x) + (g (x i) + f (x i) ^ 2) * ψ x ^ 2 + DD ψ i k x ^ 2
  dsimp only; nlinarith [sq_nonneg (f (x i)*ψ x+DD ψ i k x)]
lemma ibp3 (i) {f g : Fin 3 → Space → ℝ} (c : ∀ k, Differentiable ℝ (f k)) (cg : ∀ k, Continuous (g k)) (d : ∀ k x, HasDerivAt (fun t : ℝ => f k (x+t • ee k)) (g k x+f k x^2) 0) : ∃ v, HI (fun x : XX => (∑ k, g k (x i))*ψ x^2) v ∧ v≤∑ k, ∫ x, DD ψ i k x^2 := by
  simp only [sum_mul]
  --> ⊢ ∃ v, HI (fun x => ∑ i_1, g i_1 (x i) * ψ x ^ 2) v ∧ v ≤ ∑ k, ∫ (x : XX), DD ψ i k x ^ 2
  exact ⟨_,HI.sum _ fun k _ => ⟨ic S (by fun_prop),rfl⟩,sum_le_sum fun k _ => ibp S i k (c k) (cg k) (d k)⟩
lemma dom {V : XX → ℝ} (h : Integrable fun x => V x*∏ j, gs 1 0 (x j)) : Integrable fun x => V x*ψ x^2 := by
  have p (x : XX) : ∏ j, gs 1 0 (x j)≠0 := by unfold gs gq; /-> ⊢ ∏ j, rexp (-‖0 - x j‖ ^ 2 / 1) / √(π * 1) ^ 3 ≠ 0 -/ positivity
  have cp := S.1.continuous
  --> cp : Continuous ψ
  have c : Continuous fun x => ψ x*(ψ x/∏ j, gs 1 0 (x j)) := cp.mul (cp.div (by unfold gs gq; fun_prop) p)
  obtain ⟨C,b⟩ := c.bounded_above_of_compact_support S.2.1.mul_right
  --> C : ℝ;  b : ∀ (x : XX), ‖ψ x * (ψ x / ∏ j, gs 1 0 (x j))‖ ≤ C
  refine (h.mul_bdd c.aestronglyMeasurable (.of_forall b)).congr (.of_forall fun x => ?_)
  --> x : XX
  --> ⊢ (fun x => (V x * ∏ j, gs 1 0 (x j)) * (ψ x * (ψ x / ∏ j, gs 1 0 (x j)))) x = (fun x => V x * ψ x ^ 2) x
  have := p x; dsimp only; /-> this : ∏ j, gs 1 0 (x j) ≠ 0  ⊢ (V x * ∏ j, gs 1 0 (x j)) * (ψ x * (ψ x / ∏ j, gs 1 0 (x j))) = V x * ψ x ^ 2 -/ field_simp
lemma hardy {s} (h : 0<s) (i) (a : Space) : ∃ v, HI (fun x : XX => (1/‖x i-a‖-KK s (x i) a)*ψ x^2) v ∧ v≤8*√s*∑ k, ∫ x, DD ψ i k x^2 := by
  have I : Integrable fun x : XX => (1/‖x i-a‖-KK s (x i) a)*ψ x^2 := by
    have : Continuous (boys 0) := continuous_iff_continuousAt.2 fun x => (boysD 0 x).continuousAt
    simp only [sub_mul,KB h,BB]
    --> ⊢ Integrable (fun x => 1 / ‖x i - a‖ * ψ x ^ 2 - 2 / √(π * s) * boys 0 (‖x i - a‖ ^ 2 / s) / s ^ 0 * ψ x ^ 2) volume
    exact (dom S (one' (fun _ => gs 1 0) (fun _ => gs1 one_pos 0) i (smear0 one_pos 0 a)).1).sub (ic S (by fun_prop))
  refine ⟨_,⟨I,rfl⟩,?_⟩
  --> ⊢ ∫ (x : XX), (fun x => (1 / ‖x i - a‖ - KK s (x i) a) * ψ x ^ 2) x ≤ 8 * √s * ∑ k, ∫ (x : XX), DD ψ i k x ^ 2
  have N : ∀ᵐ x : XX, x i≠a := Measure.ae_eval_ne (fun _ : Fin 16 => (volume : Measure Space)) i a
  have T := tendsto_integral_filter_of_dominated_convergence (l:=𝓝[>] (0:ℝ)) (F:=fun e (x : XX) => ‖x i-a‖^2/(‖x i-a‖^2+e)*((1/‖x i-a‖-KK s (x i) a)*ψ x^2)) (f:=fun x => (1/‖x i-a‖-KK s (x i) a)*ψ x^2) _ (.of_forall fun e => (Measurable.aestronglyMeasurable (by fun_prop)).mul I.1) (eventually_nhdsWithin_of_forall fun e (p : 0<e) => .of_forall fun x => by
    --> e : ℝ;  p : 0 < e;  x : XX
    --> ⊢ ‖‖x i - a‖ ^ 2 / (‖x i - a‖ ^ 2 + e) * ((1 / ‖x i - a‖ - KK s (x i) a) * ψ x ^ 2)‖ ≤ ‖…‖
    rw [norm_mul]; refine mul_le_of_le_one_left (norm_nonneg _) ?_
    --> ⊢ ‖‖x i - a‖ ^ 2 / (‖x i - a‖ ^ 2 + e)‖ ≤ 1
    rw [norm_of_nonneg (by positivity),div_le_one (by positivity)]; linarith) I.norm (N.mono fun x n => by
    --> x : XX;  n : x i ≠ a
    --> ⊢ Tendsto (fun n => ‖x i - a‖ ^ 2 / (‖x i - a‖ ^ 2 + n) * ((1 / ‖x i - a‖ - KK s (x i) a) * ψ x ^ 2)) (𝓝[>] 0) (𝓝 ((1 / ‖x i - a‖ - KK s (x i) a) * ψ x ^ 2))
    have p : ‖x i-a‖^2≠0 := by simpa [sub_eq_zero]
    have : ContinuousAt (fun e => ‖x i-a‖^2/(‖x i-a‖^2+e)) 0 := continuousAt_const.div (by fun_prop) (by rwa [add_zero])
    simpa only [add_zero,div_self p,one_mul] using (this.tendsto.mono_left nhdsWithin_le_nhds).mul_const ((1/‖x i-a‖-KK s (x i) a)*ψ x^2))
  --> T : Tendsto (fun n => ∫ (a_1 : XX), ‖a_1 i - a‖ ^ 2 / (‖a_1 i - a‖ ^ 2 + n) * ((1 / ‖a_1 i - a‖ - KK s (a_1 i) a) * ψ a_1 ^ 2)) (𝓝[>] 0) (𝓝 (∫ (a_1 : XX), (1 / ‖a_1 i - a‖ - KK s (a_1 i) a) * ψ a_1 ^ 2))
  refine le_of_tendsto T (eventually_nhdsWithin_of_forall fun e (p : 0<e) => ?_)
  --> e : ℝ;  p : 0 < e
  --> ⊢ ∫ (a_1 : XX), ‖a_1 i - a‖ ^ 2 / (‖a_1 i - a‖ ^ 2 + e) * ((1 / ‖a_1 i - a‖ - KK s (a_1 i) a) * ψ a_1 ^ 2) ≤ …
  have P (x : Space) : ‖x-a‖^2+e≠0 := by positivity
  obtain ⟨v,H,b⟩ := ibp3 S i (f:=fun k x => (x k-a k)/2*(‖x-a‖^2+e)⁻¹) (g:=fun k x => ((‖x-a‖^2+e)/2-5/4*(x k-a k)^2)/(‖x-a‖^2+e)^2) (fun k => Differentiable.mul (by fun_prop) ((((differentiable_id.sub_const a).norm_sq ℝ).add_const e).inv P)) (fun k => Continuous.div (by fun_prop) (by fun_prop) fun x => by positivity) (fun k x => by
    --> k : Fin 3;  x : Space
    --> ⊢ HasDerivAt (fun t => ((x + t • ee k).ofLp k - a.ofLp k) / 2 * (‖x + t • ee k - a‖ ^ 2 + e)⁻¹) (((‖x - a‖ ^ 2 + e) / 2 - 5 / 4 * (x.ofLp k - a.ofLp k) ^ 2) / (‖x - a‖ ^ 2 + e) ^ 2 + ((x.ofLp k - a.ofLp k) / 2 * (‖x - a‖ ^ 2 + e)⁻¹) ^ 2) 0
    have A : HasDerivAt (fun t : ℝ => (x+t • ee k) k) 1 0 := by simpa using (hasDerivAt_id' (0:ℝ)).const_add (x k)
    refine (((A.sub_const _).div_const 2).mul (((qD a x k).add_const e).inv (P _))).congr_deriv ?_
    --> ⊢ 1 / 2 * (fun x_1 => ‖x + x_1 • ee k - a‖ ^ 2 + e)⁻¹ 0 + ((x + 0 • ee k).ofLp k - a.ofLp k) / 2 * (-(2 * (x.ofLp k - a.ofLp k)) / (‖x + 0 • ee k - a‖ ^ 2 + e) ^ 2) = … + …
    simp; field_simp; /-> ⊢ 2 * (‖x - a‖ ^ 2 + e + -(2 * (x.ofLp k - a.ofLp k) ^ 2)) * 4 = 2 * ((‖x - a‖ ^ 2 + e) * 4 - 2 * (x.ofLp k - a.ofLp k) ^ 2 * 5) + (x.ofLp k - a.ofLp k) ^ 2 * 4 -/ ring)
  --> v : ℝ
  --> H : HI (fun x => (∑ k, ((‖x i - a‖ ^ 2 + e) / 2 - 5 / 4 * ((x i).ofLp k - a.ofLp k) ^ 2) / (‖x i - a‖ ^ 2 + e) ^ 2) * ψ x ^ 2) v
  --> b : v ≤ ∑ k, ∫ (x : XX), DD ψ i k x ^ 2
  refine le_trans ?_ (mul_le_mul_of_nonneg_left b (by positivity))
  --> ⊢ … ≤ 8 * √s * v
  rw [← (H.mul _).2]
  --> ⊢ … ≤ ∫ (x : XX), (fun x => 8 * √s * ((∑ k, ((‖x i - a‖ ^ 2 + e) / 2 - 5 / 4 * ((x i).ofLp k - a.ofLp k) ^ 2) / (‖x i - a‖ ^ 2 + e) ^ 2) * ψ x ^ 2)) x
  refine integral_mono_of_nonneg (N.mono fun x n => by have := sub_nonneg.2 (Kle h n); dsimp; positivity) (H.mul _).1 (N.mono fun x n => ?_)
  --> x : XX;  n : x i ≠ a  ⊢ (fun a_1 => …) x ≤ …
  dsimp only; rw [← mul_assoc,← mul_assoc]; gcongr ?_*_
  --> ⊢ ‖x i - a‖ ^ 2 / (‖x i - a‖ ^ 2 + e) * (1 / ‖x i - a‖ - KK s (x i) a) ≤ 8 * √s * ∑ k, …
  have q := nsq (x i-a); simp only [PiLp.sub_apply] at q
  --> q : ‖x i - a‖ ^ 2 = ∑ i_1, ((x i).ofLp i_1 - a.ofLp i_1) ^ 2
  rw [← sum_div,sum_sub_distrib,← mul_sum,← q,Fin.sum_univ_three,mul_comm,← mul_div_assoc]
  --> ⊢ (1 / ‖x i - a‖ - KK s (x i) a) * ‖x i - a‖ ^ 2 / (‖x i - a‖ ^ 2 + e) ≤ 8 * √s * (((‖x i - a‖ ^ 2 + e) / 2 + (‖x i - a‖ ^ 2 + e) / 2 + (‖x i - a‖ ^ 2 + e) / 2 - 5 / 4 * ‖x i - a‖ ^ 2) / (‖x i - a‖ ^ 2 + e) ^ 2)
  grw [Kge h n]; field_simp; /-> ⊢ 2 ^ 2 * (‖x i - a‖ ^ 2 + e) * 4 ≤ 8 * ((‖x i - a‖ ^ 2 + e) * (1 + 1 + 1) * 4 - 2 * ‖x i - a‖ ^ 2 * 5) -/ nlinarith
lemma jac (F : Facts) (i) : ∃ v, HI (fun x : XX => LL (x i)/PP (x i)*ψ x^2) v ∧ v≤kap/2*∑ k, ∫ x, DD ψ i k x^2 := by
  have P x : PP x≠0 := by obtain ⟨_,_,h,_⟩ := allok F x; /-> w✝ : ℝ;  left✝ : w✝ > 0;  h : 0 < PP x;  right✝ : 0 ≤ LL x + VV w✝ x * PP x -/ exact h.ne'
  have d m n : Differentiable ℝ fun x : Space => fP m n (‖x-pt (pR m)‖^2) := by simp only [fP,nsq]; /-> ⊢ Differentiable ℝ fun x => pc m * pa m ^ n * rexp (-pa m * ∑ x_1, (x - pt (pR m)).ofLp x_1 ^ 2) -/ fun_prop
  let A (k) (x : Space) := ∑ m ∈ range np, fP m 1 (‖x-pt (pR m)‖^2)*(2*(x k-pt (pR m) k))
  let B (k) (x : Space) := ∑ m ∈ range np, (2*fP m 1 (‖x-pt (pR m)‖^2)-fP m 2 (‖x-pt (pR m)‖^2)*(2*(x k-pt (pR m) k))^2)
  have dP : Differentiable ℝ PP := (Differentiable.fun_sum fun m _ => d m 0).const_add _
  obtain ⟨v,H,b⟩ := ibp3 S i (f:=fun k x => A k x*(PP x)⁻¹) (g:=fun k x => B k x/PP x) (fun k => (Differentiable.fun_sum fun m _ => (d m 1).mul (by fun_prop)).mul (dP.inv P)) (fun k => Continuous.div (by simp only [B,fP]; fun_prop) dP.continuous P) (fun k x => by
    --> k : Fin 3;  x : Space
    --> ⊢ HasDerivAt (fun t => A k (x + t • ee k) * (PP (x + t • ee k))⁻¹) (B k x / PP x + (A k x * (PP x)⁻¹) ^ 2) 0
    have l : HasDerivAt (fun t : ℝ => (x+t • ee k) k) 1 0 := by simpa using (hasDerivAt_id' (0:ℝ)).const_add (x k)
    have D n m (h : m ∈ range np) := ((famP m (F.2.2.2.1 m (mem_range.1 h)).1).1 n _).comp 0 (qD (pt (pR m)) x k)
    --> D : ∀ (n m : ℕ), m ∈ range np → HasDerivAt (fP m n ∘ fun t => ‖x + t • ee k - pt (pR m)‖ ^ 2) (-fP m (n + 1) (‖x + 0 • ee k - pt (pR m)‖ ^ 2) * (2 * (x.ofLp k - (pt (pR m)).ofLp k))) 0
    have a : HasDerivAt (fun t : ℝ => PP (x+t • ee k)) (-A k x) 0 := ((HasDerivAt.fun_sum (D 0)).const_add p0).congr_deriv (by simp [A])
    have b : HasDerivAt (fun t : ℝ => A k (x+t • ee k)) (B k x) 0 := HasDerivAt.fun_sum fun m h => ((D 1 m h).mul ((l.sub_const _).const_mul 2)).congr_deriv (by simp; /-> m : ℕ;  h : m ∈ range np  ⊢ -(fP m 2 (‖x - pt (pR m)‖ ^ 2) * (2 * (x.ofLp k - (pt (pR m)).ofLp k)) * (2 * (x.ofLp k - (pt (pR m)).ofLp k))) + fP m 1 (‖x - pt (pR m)‖ ^ 2) * 2 = 2 * fP m 1 (‖x - pt (pR m)‖ ^ 2) - fP m 2 (‖x - pt (pR m)‖ ^ 2) * (2 * (x.ofLp k - (pt (pR m)).ofLp k)) ^ 2 -/ ring)
    have := P x
    --> this : PP x ≠ 0
    exact (b.mul (a.inv (P _))).congr_deriv (by simp; /-> ⊢ B k x * (PP x)⁻¹ + A k x * (A k x / PP x ^ 2) = B k x / PP x + (A k x * (PP x)⁻¹) ^ 2 -/ field_simp))
  --> v : ℝ;  H : HI (fun x => (∑ k, B k (x i) / PP (x i)) * ψ x ^ 2) v
  --> b : v ≤ ∑ k, ∫ (x : XX), DD ψ i k x ^ 2
  refine ⟨_,(H.mul (kap/2)).to (fun x => ?_) rfl,by unfold kap; /-> ⊢ 0.999864 / 2 * v ≤ 0.999864 / 2 * ∑ k, ∫ (x : XX), DD ψ i k x ^ 2 -/ linarith⟩
  --> x : XX  ⊢ LL (x i) / PP (x i) * ψ x ^ 2 = kap / 2 * ((∑ k, B k (x i) / PP (x i)) * ψ x ^ 2)
  have this (y) : LL y=kap/2*∑ k, B k y := by
    simp only [LL,B]; rw [sum_comm,mul_sum]; refine sum_congr rfl fun m _ => ?_
    --> m : ℕ;  x✝ : m ∈ range np
    --> ⊢ fL m 0 (‖y - pt (pR m)‖ ^ 2) = kap / 2 * ∑ x, (2 * fP m 1 (‖y - pt (pR m)‖ ^ 2) - fP m 2 (‖y - pt (pR m)‖ ^ 2) * (2 * (y.ofLp x - (pt (pR m)).ofLp x)) ^ 2)
    simp only [fL,fP]; generalize rexp _=E; simp [nsq,Fin.sum_univ_three]; /-> E : ℝ  ⊢ pc m * E * (kap * pa m) * (3 - 2 * pa m * ((y.ofLp 0 - (pt (pR m)).ofLp 0) ^ 2 + (y.ofLp 1 - (pt (pR m)).ofLp 1) ^ 2 + (y.ofLp 2 - (pt (pR m)).ofLp 2) ^ 2)) = kap / 2 * (3 * (2 * (pc m * pa m * E)) - (pc m * pa m ^ 2 * E * (2 * (y.ofLp 0 - (pt (pR m)).ofLp 0)) ^ 2 + pc m * pa m ^ 2 * E * (2 * (y.ofLp 1 - (pt (pR m)).ofLp 1)) ^ 2 + pc m * pa m ^ 2 * E * (2 * (y.ofLp 2 - (pt (pR m)).ofLp 2)) ^ 2)) -/ ring
  rw [this,← sum_div]; /-> ⊢ (kap / 2 * ∑ k, B k (x i)) / PP (x i) * ψ x ^ 2 = kap / 2 * ((∑ i_1, B i_1 (x i)) / PP (x i) * ψ x ^ 2) -/ ring
lemma Vi : Integrable fun x => particles.potential x*ψ x^2 :=
  dom S (potI (fun _ => gs 1 0) (fun _ => gs1 one_pos 0) (fun _ => gs0 _ _) (fun _ => smear0 one_pos 0) (fun _ _ => smear one_pos zero_le_one 0 0)).1
lemma Ti : HI (kinetic particles.mass ψ) (∑ i, 1/2*∑ k, ∫ x, DD ψ i k x^2) :=
  (HI.sum _ fun i _ => (HI.sum _ fun k _ => ⟨Di S i k,rfl⟩).mul _).to (kin ψ) rfl
end
lemma ptw (F : Facts) (x : XX) (N : ∀ i j, i≠j → x i≠x j) : lo≤particles.potential x+∑ i, (LL (x i)/PP (x i)+∑ n ∈ range 7, nZ n*(1/‖x i-RN n‖-KK 0.00000000000025 (x i) (RN n))) := by
  choose s p P h using fun i => allok F (x i)
  --> s : Fin 16 → ℝ;  p : ∀ (i : Fin 16), s i > 0;  P : ∀ (i : Fin 16), 0 < PP (x i)
  --> h : ∀ (i : Fin 16), 0 ≤ LL (x i) + VV (s i) (x i) * PP (x i)
  have b (k : Fin nb) := F.2.2.2.2.1 k k.2
  --> b : ∀ (k : Fin nb), 0 < bs ↑k
  have A := Kpsd (Sum.elim (fun _ => 1) fun k : Fin nb => -bc k) (Sum.elim s fun k => bs k) (Sum.elim x fun k => pt (bR k)) (by rintro (i|i); /-> i : Fin 16  ⊢ 0 < Sum.elim s (fun k => bs ↑k) (Sum.inl i) -/ exacts [p i,b i])
  --> A : 0 ≤ ∑ i, ∑ j, Sum.elim (fun x => 1) (fun k => -bc ↑k) i * Sum.elim (fun x => 1) (fun k => -bc ↑k) j * KK (Sum.elim s (fun k => bs ↑k) i + Sum.elim s (fun k => bs ↑k) j) (Sum.elim x (fun k => pt (bR ↑k)) i) (Sum.elim x (fun k => pt (bR ↑k)) j)
  simp only [Fintype.sum_sum_type,Sum.elim_inl,Sum.elim_inr,sum_add_distrib,one_mul,mul_one,neg_mul,mul_neg,neg_neg,sum_neg_distrib] at A
  --> A : 0 ≤ ∑ x_1, ∑ a₁, KK (s x_1 + s a₁) (x x_1) (x a₁) + -∑ x_1, ∑ x_2, bc ↑x_1 * KK (bs ↑x_1 + s x_2) (pt (bR ↑x_1)) (x x_2) + -(∑ x_1, ∑ x_2, bc ↑x_2 * KK (s x_1 + bs ↑x_2) (x x_1) (pt (bR ↑x_2)) + -∑ x, ∑ x_1, bc ↑x * bc ↑x_1 * KK (bs ↑x + bs ↑x_1) (pt (bR ↑x)) (pt (bR ↑x_1)))
  have e : ∑ k : Fin nb, ∑ i, bc k*KK (bs k+s i) (pt (bR k)) (x i)=∑ i, ∑ k : Fin nb, bc k*KK (s i+bs k) (x i) (pt (bR k)) := by
    rw [sum_comm]; congr! 2; /-> x✝¹ : Fin 16;  a✝¹ : x✝¹ ∈ univ;  x✝ : Fin nb;  a✝ : x✝ ∈ univ  ⊢ bc ↑x✝ * KK (bs ↑x✝ + s x✝¹) (pt (bR ↑x✝)) (x x✝¹) = bc ↑x✝ * KK (s x✝¹ + bs ↑x✝) (x x✝¹) (pt (bR ↑x✝)) -/ rw [Kc,add_comm]
  have B : lo≤16*en+EN-(∑ i : Fin nb, ∑ j : Fin nb, bc i*bc j*KK (bs i+bs j) (pt (bR i)) (pt (bR j)))/2 := by
    simpa only [KB (add_pos (b _) (b _)),ptq,sum_range] using F.2.2.2.2.2.2.2.1
  have C := tri (fun i j => KK (s i+s j) (x i) (x j)) fun i j => by rw [Kc,add_comm]
  --> C : ∑ i, ∑ j < i, KK (s i + s j) (x i) (x j) = (∑ i, ∑ j, KK (s i + s j) (x i) (x j) - ∑ i, KK (s i + s i) (x i) (x i)) / 2
  have D := sum_le_sum (s:=univ) fun i _ => sum_le_sum (s:=Iio i) fun j m => Kle (add_pos (p i) (p j)) (N i j (mem_Iio.1 m).ne')
  --> D : ∑ i, ∑ i_1 < i, KK (s i + s i_1) (x i) (x i_1) ≤ ∑ i, ∑ i_1 < i, 1 / ‖x i - x i_1‖
  have E i : en≤LL (x i)/PP (x i)-KK (s i+s i) (x i) (x i)/2-∑ n ∈ range 7, nZ n*KK 0.00000000000025 (x i) (RN n)+∑ k : Fin nb, bc k*KK (s i+bs k) (x i) (pt (bR k)) := by
    have : -VV (s i) (x i)≤LL (x i)/PP (x i) := by rw [le_div_iff₀ (P i)]; /-> ⊢ -VV (s i) (x i) * PP (x i) ≤ LL (x i) -/ linarith [h i]
    rw [VV,sum_range_add] at this
    --> this : -(-BB 0 (s i + s i) 0 / 2 - en + (∑ x_1 ∈ range 7, fV (s i) x_1 0 (‖x i - pt (vR x_1)‖ ^ 2) + ∑ x_1 ∈ range nb, fV (s i) (7 + x_1) 0 (‖x i - pt (vR (7 + x_1))‖ ^ 2))) ≤ LL (x i) / PP (x i)
    simp only [KB (add_pos (p i) (b _)),KB (add_pos (p i) (p i)),KB (s:=0.00000000000025) (by norm_num)]
    --> ⊢ en ≤ LL (x i) / PP (x i) - BB 0 (s i + s i) (‖x i - x i‖ ^ 2) / 2 - ∑ x_1 ∈ range 7, nZ x_1 * BB 0 25e-14 (‖x i - RN x_1‖ ^ 2) + ∑ x_1, bc ↑x_1 * BB 0 (s i + bs ↑x_1) (‖x i - pt (bR ↑x_1)‖ ^ 2)
    simp [sum_range,fV,BFE,vc,vs,dl2,pt,vR,RN] at this ⊢
    --> this : -∑ i_1, bc ↑i_1 * BB 0 (s i + bs ↑i_1) (‖x i - WithLp.toLp 2 fun i => bR ↑i_1 ↑i‖ ^ 2) + ∑ x_1, nZ ↑x_1 * BB 0 25e-14 (‖x i - WithLp.toLp 2 fun i => nR ↑x_1 ↑i‖ ^ 2) + (en - -BB 0 (s i + s i) 0 / 2) ≤ LL (x i) / PP (x i)
    --> ⊢ en ≤ LL (x i) / PP (x i) - BB 0 (s i + s i) 0 / 2 - ∑ i_1, nZ ↑i_1 * BB 0 25e-14 (‖x i - WithLp.toLp 2 fun i => nR ↑i_1 ↑i‖ ^ 2) + ∑ x_1, bc ↑x_1 * BB 0 (s i + bs ↑x_1) (‖x i - WithLp.toLp 2 fun i => bR ↑x_1 ↑i‖ ^ 2)
    linarith
  have G := sum_le_sum (s:=univ) fun i _ => E i
  --> G : ∑ i, en ≤ ∑ i, (LL (x i) / PP (x i) - KK (s i + s i) (x i) (x i) / 2 - ∑ n ∈ range 7, nZ n * KK 25e-14 (x i) (RN n) + ∑ k, bc ↑k * KK (s i + bs ↑k) (x i) (pt (bR ↑k)))
  simp only [pot,mul_sub,sum_add_distrib,sum_sub_distrib,← sum_div,sum_const,card_univ,Fintype.card_fin,nsmul_eq_mul,Nat.cast_ofNat] at G ⊢
  --> G : 16 * en ≤ ∑ x_1, LL (x x_1) / PP (x x_1) - (∑ i, KK (s i + s i) (x i) (x i)) / 2 - ∑ x_1, ∑ n ∈ range 7, nZ n * KK 25e-14 (x x_1) (RN n) + ∑ x_1, ∑ k, bc ↑k * KK (s x_1 + bs ↑k) (x x_1) (pt (bR ↑k))
  --> ⊢ lo ≤ ∑ x_1, ∑ j < x_1, 1 / ‖x x_1 - x j‖ - ∑ x_1, ∑ n ∈ range 7, nZ n * (1 / ‖x x_1 - RN n‖) + EN + (∑ x_1, LL (x x_1) / PP (x x_1) + (∑ x_1, ∑ x_2 ∈ range 7, nZ x_2 * (1 / ‖x x_1 - RN x_2‖) - ∑ x_1, ∑ x_2 ∈ range 7, nZ x_2 * KK 25e-14 (x x_1) (RN x_2)))
  linarith
lemma lower (F : Facts) {ψ} (S : particles.IsState ψ) : lo≤particles.energy ψ := by
  choose v A a using jac S F
  --> v : Fin 16 → ℝ;  A : ∀ (i : Fin 16), HI (fun x => LL (x i) / PP (x i) * ψ x ^ 2) (v i)
  --> a : ∀ (i : Fin 16), v i ≤ kap / 2 * ∑ k, ∫ (x : XX), DD ψ i k x ^ 2
  choose w B b using hardy S (s:=0.00000000000025) (by norm_num)
  --> w : Fin 16 → Space → ℝ
  --> B : ∀ (i : Fin 16) (a : Space), HI (fun x => (1 / ‖x i - a‖ - KK 25e-14 (x i) a) * ψ x ^ 2) (w i a)
  --> b : ∀ (i : Fin 16) (a : Space), w i a ≤ 8 * √25e-14 * ∑ k, ∫ (x : XX), DD ψ i k x ^ 2
  rw [show √0.00000000000025=5e-7 by rw [sqrt_eq_iff_mul_self_eq] <;> norm_num] at b
  --> b : ∀ (i : Fin 16) (a : Space), w i a ≤ 8 * 5e-7 * ∑ k, ∫ (x : XX), DD ψ i k x ^ 2
  have H := HI.add ⟨Vi S,rfl⟩ (HI.sum univ fun i _ => (A i).add (HI.sum (range 7) fun n _ => (B i (RN n)).mul (nZ n)))
  --> H : HI (fun x => particles.potential x * ψ x ^ 2 + ∑ i, (LL (x i) / PP (x i) * ψ x ^ 2 + ∑ i_1 ∈ range 7, nZ i_1 * ((1 / ‖x i - RN i_1‖ - KK 25e-14 (x i) (RN i_1)) * ψ x ^ 2))) ((∫ (x : Fin 16 → Space), particles.potential x * ψ x ^ 2) + ∑ i, (v i + ∑ i_1 ∈ range 7, nZ i_1 * w i (RN i_1)))
  have N : ∀ᵐ x : XX, ∀ i j, i≠j → x i≠x j := by
    simp only [ae_all_iff]; intro i j n
    --> i j : Fin 16;  n : i ≠ j  ⊢ ∀ᵐ (a : XX), a i ≠ a j
    have := Measure.addHaar_submodule (volume : Measure XX) (LinearMap.eqLocus (LinearMap.proj i : XX →ₗ[ℝ] Space) (LinearMap.proj j)) (fun e => by
      --> e : (LinearMap.proj i).eqLocus (LinearMap.proj j) = ⊤  ⊢ False
      have := Submodule.eq_top_iff'.1 e (Pi.single i (ee 0))
      --> this : Pi.single i (ee 0) ∈ (LinearMap.proj i).eqLocus (LinearMap.proj j)
      simp [n.symm] at this)
    --> this : volume ↑((LinearMap.proj i).eqLocus (LinearMap.proj j)) = 0
    exact measure_eq_zero_iff_ae_notMem.1 this
  have I := integral_mono_ae (ic S (continuous_const (y:=lo))) H.1 (N.mono fun x n => by
    --> x : XX;  n : ∀ (i j : Fin 16), i ≠ j → x i ≠ x j
    --> ⊢ (fun x => lo * ψ x ^ 2) x ≤ (fun x => particles.potential x * ψ x ^ 2 + ∑ i, (LL (x i) / PP (x i) * ψ x ^ 2 + ∑ i_1 ∈ range 7, nZ i_1 * ((1 / ‖x i - RN i_1‖ - KK 25e-14 (x i) (RN i_1)) * ψ x ^ 2))) x
    simpa only [add_mul,sum_mul,mul_assoc] using mul_le_mul_of_nonneg_right (ptw F x n) (sq_nonneg (ψ x)))
  --> I : ∫ (x : XX), lo * ψ x ^ 2 ≤ ∫ (x : XX), particles.potential x * ψ x ^ 2 + ∑ i, (LL (x i) / PP (x i) * ψ x ^ 2 + ∑ i_1 ∈ range 7, nZ i_1 * ((1 / ‖x i - RN i_1‖ - KK 25e-14 (x i) (RN i_1)) * ψ x ^ 2))
  rw [H.2,integral_const_mul,S.2.2.2,mul_one,add_comm] at I
  --> I : lo ≤ ∑ i, (v i + ∑ i_1 ∈ range 7, nZ i_1 * w i (RN i_1)) + ∫ (x : Fin 16 → Space), particles.potential x * ψ x ^ 2
  rw [Particles.energy,((Ti S).add ⟨Vi S,rfl⟩).2]
  --> ⊢ lo ≤ (∑ i, 1 / 2 * ∑ k, ∫ (x : XX), DD ψ i k x ^ 2) + ∫ (x : Fin 16 → Space), particles.potential x * ψ x ^ 2
  refine I.trans (add_le_add (sum_le_sum fun i _ => ?_) le_rfl)
  --> i : Fin 16;  x✝ : i ∈ univ
  --> ⊢ v i + ∑ i_1 ∈ range 7, nZ i_1 * w i (RN i_1) ≤ 1 / 2 * ∑ k, ∫ (x : XX), DD ψ i k x ^ 2
  have c n := b i (RN n)
  --> c : ∀ (n : ℕ), w i (RN n) ≤ 8 * 5e-7 * ∑ k, ∫ (x : XX), DD ψ i k x ^ 2
  have := a i; unfold kap at this
  --> this : v i ≤ 0.999864 / 2 * ∑ k, ∫ (x : XX), DD ψ i k x ^ 2
  norm_num [sum_range_succ,nZ]
  --> ⊢ v i + (5 * w i (RN 0) + 7 * w i (RN 1) + w i (RN 2) + w i (RN 3) + w i (RN 4) + w i (RN 5) + w i (RN 6)) ≤ …
  linarith [c 0,c 1,c 2,c 3,c 4,c 5,c 6]
def orb (i : ℕ) (x : Space) := ∑ a ∈ range nu, uc i a/√(uN i)*gs (ua a) (pt (uR a)) x
def dorb (i : ℕ) (k : Fin 3) (x : Space) := ∑ a ∈ range nu, uc i a/√(uN i)*(2*(pt (uR a) k-x k)/ua a*gs (ua a) (pt (uR a)) x)
lemma orbC (i) : ContDiff ℝ (⊤:ℕ∞) (orb i) := by unfold orb; simp only [gs,gq,nsq]; /-> ⊢ ContDiff ℝ ↑⊤ fun x => ∑ x_1 ∈ range nu, uc i x_1 / √(uN i) * (rexp ((-∑ x_2, (pt (uR x_1) - x).ofLp x_2 ^ 2) / ua x_1) / √(π * ua x_1) ^ 3) -/ fun_prop
lemma orbD (i k x) : HasDerivAt (fun t : ℝ => orb i (x+t • ee k)) (dorb i k x) 0 := by
  simp only [orb,dorb,gsc _ (pt _)]
  --> ⊢ HasDerivAt (fun t => ∑ x_1 ∈ range nu, uc i x_1 / √(uN i) * gs (ua x_1) (x + t • ee k) (pt (uR x_1))) (∑ x_1 ∈ range nu, uc i x_1 / √(uN i) * (2 * ((pt (uR x_1)).ofLp k - x.ofLp k) / ua x_1 * gs (ua x_1) x (pt (uR x_1)))) 0
  exact HasDerivAt.fun_sum fun a _ => ((((qD _ x k).neg.div_const _).exp.div_const _).congr_deriv (by simp [gs,gq]; ring)).const_mul _
lemma s2 {f : ℕ → ℕ → Space → ℝ} {v : ℕ → ℕ → ℝ} (F : Facts) (h : ∀ a b, 0<ua a → 0<ua b → HI (f a b) (v a b)) : HI (fun x => ∑ a ∈ range nu, ∑ b ∈ range nu, f a b x) (∑ a ∈ range nu, ∑ b ∈ range nu, v a b) :=
  HI.sum _ fun a m => HI.sum _ fun b n => h a b (F.1 a (mem_range.1 m)) (F.1 b (mem_range.1 n))
lemma usp {a b} (h : 0<ua a) (k : 0<ua b) : 0<us a b := by unfold us; /-> ⊢ 0 < ua a * ua b / (ua a + ua b) -/ positivity
lemma uSe (a b) : gs (ua a+ua b) (pt (uR a)) (pt (uR b))=uS a b := by rw [gs,ptq]; /-> ⊢ gq (ua a + ua b) (∑ i ∈ range 3, (uR a i - uR b i) ^ 2) = uS a b -/ rfl
lemma den (F : Facts) (i) {f : Space → ℝ} {v : ℕ → ℕ → ℝ} (h : ∀ a b, 0<us a b → HI (fun x => gs (us a b) (pt (uP a b)) x*f x) (v a b)) : HI (fun x => orb i x^2*f x) (∑ a ∈ range nu, ∑ b ∈ range nu, uD i a b*v a b) := by
  refine (s2 F fun a b p q => (h a b (usp p q)).mul (uD i a b)).to (fun x => ?_) rfl
  --> x : Space
  --> ⊢ orb i x ^ 2 * f x = ∑ a ∈ range nu, ∑ b ∈ range nu, uD i a b * (gs (us a b) (pt (uP a b)) x * f x)
  rw [sq,orb,sum_mul_sum]; simp only [sum_mul]
  --> ⊢ ∑ x_1 ∈ range nu, ∑ i_1 ∈ range nu, uc i x_1 / √(uN i) * gs (ua x_1) (pt (uR x_1)) x * (uc i i_1 / √(uN i) * gs (ua i_1) (pt (uR i_1)) x) * f x = …
  refine sum_congr rfl fun a m => sum_congr rfl fun b n => ?_
  --> a : ℕ;  m : a ∈ range nu;  b : ℕ;  n : b ∈ range nu
  --> ⊢ uc i a / √(uN i) * gs (ua a) (pt (uR a)) x * (uc i b / √(uN i) * gs (ua b) (pt (uR b)) x) * f x = …
  have : mid (ua a) (ua b) (pt (uR a)) (pt (uR b))=pt (uP a b) := by ext k; simp [mid,pt,uP]; /-> k : Fin 3  ⊢ (ua a + ua b)⁻¹ * (ua b * uR a ↑k) + (ua a + ua b)⁻¹ * (ua a * uR b ↑k) = (ua b * uR a ↑k + ua a * uR b ↑k) / (ua a + ua b) -/ ring
  rw [mul_mul_mul_comm,gmul (F.1 a (mem_range.1 m)) (F.1 b (mem_range.1 n)),uSe,this,uD,us]; /-> ⊢ uc i a / √(uN i) * (uc i b / √(uN i)) * (uS a b * gs (ua a * ua b / (ua a + ua b)) (pt (uP a b)) x) * f x = uc i a / √(uN i) * (uc i b / √(uN i)) * uS a b * (gs (ua a * ua b / (ua a + ua b)) (pt (uP a b)) x * f x) -/ ring
lemma orb1 (F : Facts) (i : Fin 16) : HI (fun x => orb i x^2) 1 := by
  refine (den F i (f:=fun _ => 1) (v:=fun _ _ => 1) fun a b p => by simpa using gs1 p _).to (by simp) ?_
  --> ⊢ 1 = ∑ a ∈ range nu, ∑ b ∈ range nu, uD (↑i) a b * 1
  have p := F.2.1 i i.2
  --> p : 0 < uN ↑i
  simp only [uD,div_mul_div_comm,mul_self_sqrt p.le,mul_one]
  --> ⊢ 1 = ∑ x ∈ range nu, ∑ x_1 ∈ range nu, uc (↑i) x * uc (↑i) x_1 / uN ↑i * uS x x_1
  simp only [div_mul_eq_mul_div,← sum_div]; /-> ⊢ 1 = (∑ i_1 ∈ range nu, ∑ i_2 ∈ range nu, uc (↑i) i_1 * uc (↑i) i_2 * uS i_1 i_2) / uN ↑i -/ exact (div_self p.ne').symm
def UU (i : ℕ) (x : Space) := ∑ a ∈ range nu, ∑ b ∈ range nu, uD i a b*KK (us a b) (pt (uP a b)) x
lemma orbW (F : Facts) (i j) : HI (fun x => orb i x^2*UU j x) (uW j i) :=
  den F i fun a b p => (s2 F (v:=fun c d => uD j c d*uG c d a b) fun c d q r => ((smear p (usp q r).le (pt (uP a b)) (pt (uP c d))).to (fun _ => rfl) (by rw [Kc,add_comm,KB (add_pos (usp q r) p),ptq]; rfl)).mul _).to (fun x => by simp only [UU,mul_sum,mul_left_comm]) rfl
lemma Wc (i j) : uW i j=uW j i := by
  simp only [uW,uJ,mul_sum,← sum_product' (range nu) (range nu)]
  --> ⊢ ∑ x ∈ range nu ×ˢ range nu, ∑ i_1 ∈ range nu ×ˢ range nu, uD j x.1 x.2 * (uD i i_1.1 i_1.2 * uG i_1.1 i_1.2 x.1 x.2) = ∑ x ∈ range nu ×ˢ range nu, ∑ i_1 ∈ range nu ×ˢ range nu, uD i x.1 x.2 * (uD j i_1.1 i_1.2 * uG i_1.1 i_1.2 x.1 x.2)
  rw [sum_comm]; refine sum_congr rfl fun a _ => sum_congr rfl fun b _ => ?_
  --> a : ℕ × ℕ;  x✝¹ : a ∈ range nu ×ˢ range nu;  b : ℕ × ℕ;  x✝ : b ∈ range nu ×ˢ range nu
  --> ⊢ uD j b.1 b.2 * (uD i a.1 a.2 * uG a.1 a.2 b.1 b.2) = uD i a.1 a.2 * (uD j b.1 b.2 * uG b.1 b.2 a.1 a.2)
  simp only [uG,← ptq]; rw [norm_sub_rev,add_comm]; /-> ⊢ uD j b.1 b.2 * (uD i a.1 a.2 * BB 0 (us b.1 b.2 + us a.1 a.2) (‖pt (uP b.1 b.2) - pt (uP a.1 a.2)‖ ^ 2)) = uD i a.1 a.2 * (uD j b.1 b.2 * BB 0 (us b.1 b.2 + us a.1 a.2) (‖pt (uP b.1 b.2) - pt (uP a.1 a.2)‖ ^ 2)) -/ ring
lemma orbT (F : Facts) (i) : HI (fun x => ∑ k, dorb i k x^2) (uT i) := by
  refine (s2 F fun a b p q => (gkin p q (pt (uR a)) (pt (uR b))).mul (uc i a/√(uN i)*(uc i b/√(uN i)))).to (fun x => ?_) (by simp only [uT,uD,uSe,ptq,uq,mul_assoc])
  --> x : Space
  --> ⊢ ∑ k, dorb i k x ^ 2 = ∑ a ∈ range nu, ∑ b ∈ range nu, uc i a / √(uN i) * (uc i b / √(uN i)) * ∑ i, 2 * ((pt (uR a)).ofLp i - x.ofLp i) / ua a * gs (ua a) (pt (uR a)) x * (2 * ((pt (uR b)).ofLp i - x.ofLp i) / ua b * gs (ua b) (pt (uR b)) x)
  simp only [dorb,sq,sum_mul_sum]
  rw [sum_comm]; refine sum_congr rfl fun a _ => ?_
  --> a : ℕ;  x✝ : a ∈ range nu  ⊢ (long)
  rw [sum_comm]; refine sum_congr rfl fun b _ => ?_
  --> b : ℕ;  x✝ : b ∈ range nu
  --> ⊢ ∑ x_1, uc i a / √(uN i) * (2 * ((pt (uR a)).ofLp x_1 - x.ofLp x_1) / ua a * gs (ua a) (pt (uR a)) x) * (uc i b / √(uN i) * (2 * ((pt (uR b)).ofLp x_1 - x.ofLp x_1) / ua b * gs (ua b) (pt (uR b)) x)) = … * ∑ x_1, 2 * ((pt (uR a)).ofLp x_1 - x.ofLp x_1) / ua a * gs (ua a) (pt (uR a)) x * (2 * ((pt (uR b)).ofLp x_1 - x.ofLp x_1) / ua b * gs (ua b) (pt (uR b)) x)
  rw [mul_sum]; /-> ⊢ … = ∑ i_1, … * (2 * ((pt (uR a)).ofLp i_1 - x.ofLp i_1) / ua a * gs (ua a) (pt (uR a)) x * (2 * ((pt (uR b)).ofLp i_1 - x.ofLp i_1) / ua b * gs (ua b) (pt (uR b)) x)) -/ exact sum_congr rfl fun k _ => by ring
abbrev PM := Equiv.Perm (Fin 16)
def wf (σ : PM) (x : XX) := ∏ i, orb (σ i) (x i)
lemma wfC (σ) : ContDiff ℝ (⊤:ℕ∞) (wf σ) := contDiff_prod fun i _ => (orbC _).comp (by fun_prop)
lemma wfD (σ : PM) (i k x) : DD (wf σ) i k x=dorb (σ i) k (x i)*∏ j ∈ univ.erase i, orb (σ j) (x j) := by
  refine (lineD ((wfC σ).differentiable (by simp)) x _).unique (((orbD _ k (x i)).mul_const _).congr_of_eventuallyEq (.of_forall fun t => ?_))
  --> t : ℝ
  --> ⊢ (fun t => wf σ (x + t • Pi.single i (ee k))) t = (fun y => orb (↑(σ i)) (x i + y • ee k) * …) t
  dsimp only [wf]; rw [← mul_prod_erase univ _ (mem_univ i)]
  --> ⊢ orb (↑(σ i)) ((x + t • Pi.single i (ee k)) i) * ∏ x_1 ∈ univ.erase i, orb (↑(σ x_1)) ((x + t • Pi.single i (ee k)) x_1) = orb (↑(σ i)) (x i + t • ee k) * …
  exact congrArg₂ _ (by simp) (prod_congr rfl fun j h => by simp [ne_of_mem_erase h])
lemma wf1 (F : Facts) (σ) : HI (fun x => wf σ x^2) 1 :=
  (one _ (fun i => orb1 F (σ i)) 0 (orb1 F (σ 0))).to (fun x => by rw [wf,← Finset.prod_pow,← mul_prod_erase univ _ (mem_univ 0)]) rfl
lemma wfT (F : Facts) (σ) : HI (kinetic particles.mass (wf σ)) (∑ i : Fin 16, 1/2*uT i) :=
  (HI.sum univ fun i _ => (one _ (fun i => orb1 F (σ i)) i (orbT F (σ i))).mul (1/2)).to (fun x => by simp only [kin,wfD,mul_pow,Finset.prod_pow,sum_mul]) (Equiv.sum_comp σ _).symm
lemma wfV (F : Facts) (σ) : HI (fun x => particles.potential x*wf σ x^2) (∑ i : Fin 16, (∑ j ∈ Iio i, uW i j-∑ n ∈ range 7, nZ n*uV i n)+EN) := by
  refine (potI _ (fun i => orb1 F (σ i)) (fun _ _ => sq_nonneg _) (U:=fun j => UU (σ j)) (fun j y => den F _ fun a b p => smear0 p _ y) (fun i j => orbW F (σ i) (σ j))).to (fun x => by rw [wf,Finset.prod_pow]) ?_
  --> ⊢ … + EN = ∑ i, (∑ j < i, uW ↑(σ j) ↑(σ i) - ∑ n ∈ range 7, nZ n * UU (↑(σ i)) (RN n)) + EN
  have e i n : UU i (RN n)=uV i n := sum_congr rfl fun a m => sum_congr rfl fun b k => by rw [KB (usp (F.1 a (mem_range.1 m)) (F.1 b (mem_range.1 k))),RN,ptq]
  simp only [sum_sub_distrib,e]
  --> ⊢ ∑ x, ∑ j < x, uW ↑x ↑j - ∑ x, ∑ n ∈ range 7, nZ n * uV (↑x) n + EN = ∑ x, ∑ j < x, uW ↑(σ j) ↑(σ x) - ∑ x, ∑ x_1 ∈ range 7, nZ x_1 * uV (↑(σ x)) x_1 + EN
  rw [tri (fun i j => uW i j) fun _ _ => Wc _ _,tri (fun i j => uW (σ j) (σ i)) fun _ _ => Wc _ _,Equiv.sum_comp σ (fun i => uW i i),Equiv.sum_comp σ (fun i => ∑ n ∈ range 7, nZ n*uV i n)]
  --> ⊢ (∑ i, ∑ j, uW ↑i ↑j - ∑ i, uW ↑i ↑i) / 2 - … + EN = (∑ i, ∑ j, uW ↑(σ j) ↑(σ i) - ∑ i, uW ↑i ↑i) / 2 - ∑ i, ∑ n ∈ range 7, nZ n * uV (↑i) n + EN
  have : ∑ i, ∑ j, uW (σ j) (σ i)=∑ i : Fin 16, ∑ j : Fin 16, uW i j := Fintype.sum_equiv σ _ _ fun i => Fintype.sum_equiv σ _ _ fun j => Wc _ _
  rw [this]
lemma wf0 (F : Facts) (σ) : Tendsto (wf σ) (cocompact _) (𝓝 0) := by
  have o i : Tendsto (orb i) (cocompact _) (𝓝 0) := by
    have := tendsto_finset_sum (range nu) fun a m => ((tendsto_exp_neg_atTop_nhds_zero.comp (((tendsto_pow_atTop two_ne_zero).comp (tendsto_dist_left_cocompact_atTop (pt (uR a)))).atTop_div_const (F.1 a (mem_range.1 m)))).div_const (√(π*ua a)^3)).const_mul (uc i a/√(uN i))
    --> this : Tendsto (fun b => ∑ c ∈ range nu, uc i c / √(uN i) * (((fun x => rexp (-x)) ∘ fun x => ((fun x => x ^ 2) ∘ dist (pt (uR c))) x / ua c) b / √(π * ua c) ^ 3)) (cocompact Space) (𝓝 (∑ c ∈ range nu, uc i c / √(uN i) * (0 / √(π * ua c) ^ 3)))
    unfold orb; /-> ⊢ Tendsto (fun x => ∑ a ∈ range nu, uc i a / √(uN i) * gs (ua a) (pt (uR a)) x) (cocompact Space) (𝓝 0) -/ simpa [gs,gq,dist_eq_norm,neg_div] using this
  --> o : ∀ (i : ℕ), Tendsto (orb i) (cocompact Space) (𝓝 0)
  have b i : ∃ C, ∀ x, ‖orb i x‖≤C := ⟨_,(ZeroAtInftyContinuousMap.toBCF ⟨⟨orb i,(orbC i).continuous⟩,o i⟩).norm_coe_le_norm⟩
  choose C b using b
  --> C : ℕ → ℝ;  b : ∀ (i : ℕ) (x : Space), ‖orb i x‖ ≤ C i
  rw [← coprodᵢ_cocompact,Filter.coprodᵢ,tendsto_iSup]; intro i
  --> i : Fin 16  ⊢ Tendsto (wf σ) (comap (Function.eval i) (cocompact Space)) (𝓝 0)
  have := (((o (σ i)).comp (tendsto_comap (f:=fun x : XX => x i))).norm).mul_const (∏ j ∈ univ.erase i, C (σ j))
  --> this : Tendsto (fun x => ‖(orb ↑(σ i) ∘ fun x => x i) x‖ * ∏ j ∈ univ.erase i, C ↑(σ j)) (comap (fun x => x i) (cocompact Space)) (𝓝 (‖0‖ * ∏ j ∈ univ.erase i, C ↑(σ j)))
  rw [norm_zero,zero_mul] at this
  --> this : Tendsto … … (𝓝 0)
  refine squeeze_zero_norm (fun x => ?_) this
  --> x : XX  ⊢ ‖wf σ x‖ ≤ ‖(orb ↑(σ i) ∘ fun x => x i) x‖ * ∏ j ∈ univ.erase i, C ↑(σ j)
  rw [wf,norm_prod,← mul_prod_erase univ _ (mem_univ i)]; dsimp only [Function.comp]; gcongr; /-> x : Fin 16;  a✝ : x ∈ univ.erase i  ⊢ ‖orb (↑(σ x)) (x✝ x)‖ ≤ C ↑(σ x) -/ exact b _ _
lemma homog {b} (B : ∀ ψ, particles.IsState ψ → b≤particles.energy ψ) {f : XX → ℝ} (c : ContDiff ℝ (⊤:ℕ∞) f) (k : HasCompactSupport f) (s : ∀ (σ : PM) x, f (x ∘ σ)=f x) (p : 0<∫ x, f x^2) : b*∫ x, f x^2≤(∫ x, kinetic particles.mass f x)+∫ x, particles.potential x*f x^2 := by
  obtain ⟨a,e⟩ : ∃ a : ℝ, a^2=(∫ x, f x^2)⁻¹ := ⟨_,sq_sqrt (inv_pos.2 p).le⟩
  have S : particles.IsState fun x => a*f x := by
    refine ⟨contDiff_const.mul c,k.mul_left,fun i j _ _ x => ?_,by simp only [mul_pow,integral_const_mul,e,inv_mul_cancel₀ p.ne']⟩
    --> i j : Fin 16;  x✝¹ : i ≠ j
    --> x✝ : ![0, 0, 0, 0, 0, 0, 0, 0, 0, 0, 0, 0, 0, 0, 0, 0] i = ![0, 0, 0, 0, 0, 0, 0, 0, 0, 0, 0, 0, 0, 0, 0, 0] j
    --> x : Fin 16 → Space
    --> ⊢ (fun x => a * f x) (x ∘ ⇑(Equiv.swap i j)) = if ![0, 0, 0, 0, 0, 0, 0, 0, 0, 0, 0, 0, 0, 0, 0, 0] i ∈ [0] then (fun x => a * f x) x else -(fun x => a * f x) x
    rw [if_pos (by clear * -; revert i; decide)]; /-> ⊢ (fun x => a * f x) (x ∘ ⇑(Equiv.swap i j)) = (fun x => a * f x) x -/ simp only [s]
  have H := B _ S
  --> H : b ≤ particles.energy fun x => a * f x
  rw [Particles.energy,integral_add (Ti S).1 (Vi S)] at H
  --> H : b ≤ (∫ (a_1 : Fin 16 → Space), kinetic particles.mass (fun x => a * f x) a_1) + ∫ (a_1 : Fin 16 → Space), particles.potential a_1 * (a * f a_1) ^ 2
  have K x : kinetic particles.mass (fun x => a*f x) x=a^2*kinetic particles.mass f x := by
    simp [kinetic,fderiv_const_mul (c.differentiable (by simp) x),mul_sum,mul_pow,mul_div_assoc]
  simp only [K,mul_pow,mul_left_comm _ (a^2),integral_const_mul] at H
  --> H : b ≤ (a ^ 2 * ∫ (a : Fin 16 → Space), kinetic particles.mass f a) + a ^ 2 * ∫ (a : Fin 16 → Space), particles.potential a * f a ^ 2
  rwa [← mul_add,e,le_inv_mul_iff₀ p,mul_comm] at H
def cut (n : ℕ) (t : ℝ) := ∫ s in (0:ℝ)..t, smoothTransition (n*s-1)
lemma cutD (n t) : HasDerivAt (cut n) (smoothTransition (n*t-1)) t := (Continuous.integral_hasStrictDerivAt (f:=fun s => smoothTransition (n*s-1)) (by fun_prop) 0 t).hasDerivAt
lemma cutC (n) : ContDiff ℝ (⊤:ℕ∞) (cut n) := contDiff_infty_iff_deriv.2 ⟨fun t => (cutD n t).differentiableAt,by rw [funext fun t => (cutD n t).deriv]; /-> ⊢ ContDiff ℝ ↑⊤ fun t => (↑n * t - 1).smoothTransition -/ exact smoothTransition.contDiff.comp (by fun_prop)⟩
lemma stb (t) : ‖smoothTransition t‖≤1 := by rw [norm_of_nonneg (smoothTransition.nonneg _)]; /-> ⊢ t.smoothTransition ≤ 1 -/ exact smoothTransition.le_one _
lemma cut0 (n) : ∀ᶠ t in 𝓝 0, cut n √t=0 := by
  have : ∀ᶠ t in 𝓝 0, n*√t<1 := ContinuousAt.eventually_lt (by fun_prop) (by fun_prop) (by simp)
  filter_upwards [this] with t h
  --> t : ℝ;  h : ↑n * √t < 1
  rw [cut,intervalIntegral.integral_of_le (sqrt_nonneg _)]
  --> ⊢ ∫ (x : ℝ) in Set.Ioc 0 √t, (↑n * x - 1).smoothTransition ∂volume = 0
  exact setIntegral_eq_zero_of_forall_eq_zero fun s m => smoothTransition.zero_of_nonpos (by nlinarith [m.2,n.cast_nonneg (α:=ℝ)])
lemma cutT (t) : Tendsto (fun n => cut n √t) atTop (𝓝 √t) := by
  have := intervalIntegral.tendsto_integral_filter_of_dominated_convergence (μ:=volume) (a:=0) (b:=√t) (l:=atTop) (F:=fun (n : ℕ) s => smoothTransition (n*s-1)) (f:=fun _ => 1) (fun _ => 1) (.of_forall fun _ => Continuous.aestronglyMeasurable (by fun_prop)) (.of_forall fun _ => .of_forall fun _ _ => stb _) (by simp) (.of_forall fun s m => by
    --> s : ℝ;  m : s ∈ Set.uIoc 0 √t  ⊢ Tendsto (fun n => (↑n * s - 1).smoothTransition) atTop (𝓝 1)
    rw [Set.uIoc_of_le (sqrt_nonneg _)] at m
    --> m : s ∈ Set.Ioc 0 √t
    refine tendsto_const_nhds.congr' (((tendsto_natCast_atTop_atTop.atTop_mul_const m.1).eventually_ge_atTop 2).mono fun n h => (smoothTransition.one_of_one_le (by linarith)).symm))
  --> this : Tendsto (fun n => ∫ (x : ℝ) in 0..√t, (↑n * x - 1).smoothTransition) atTop (𝓝 (∫ (x : ℝ) in 0..√t, 1))
  simpa [cut] using this
lemma symz {b T V} (B : ∀ ψ, particles.IsState ψ → b≤particles.energy ψ) {ι} [Fintype ι] [Nonempty ι] (f : ι → XX → ℝ) (c : ∀ i, ContDiff ℝ (⊤:ℕ∞) (f i)) (z : ∀ i, Tendsto (f i) (cocompact _) (𝓝 0)) (h1 : ∀ i, HI (fun x => f i x^2) 1) (hT : ∀ i, HI (kinetic particles.mass (f i)) T) (hV : ∀ i, HI (fun x => particles.potential x*f i x^2) V) (s : ∀ σ : PM, ∃ e : ι ≃ ι, ∀ i x, f (e i) (x ∘ σ)=f i x) : b≤T+V := by
  let S x := ∑ i, f i x^2
  have S0 x : 0≤S x := by positivity
  have SC : ContDiff ℝ (⊤:ℕ∞) S := ContDiff.sum fun i _ => (c i).pow 2
  let g n x := cut n √(S x)
  have Z n x (h : S x=0) : g n =ᶠ[𝓝 x] fun _ => 0 := (SC.continuous.tendsto' x 0 h).eventually (cut0 n)
  --> Z : ∀ (n : ℕ) (x : XX), S x = 0 → g n =ᶠ[𝓝 x] fun x => 0
  have C n : ContDiff ℝ (⊤:ℕ∞) (g n) := contDiff_iff_contDiffAt.2 fun x => by
    --> n : ℕ;  x : XX  ⊢ ContDiffAt ℝ (↑⊤) (g n) x
    by_cases h : S x=0
    --> h : S x = 0
    · exact contDiffAt_const.congr_of_eventuallyEq (Z n x h)
    --> h : ¬S x = 0
    · exact (cutC n).contDiffAt.comp x (SC.contDiffAt.sqrt h)
  have K n : HasCompactSupport (g n) := by
    rw [hasCompactSupport_iff_eventuallyEq,coclosedCompact_eq_cocompact]
    --> ⊢ g n =ᶠ[cocompact XX] 0
    have : Tendsto S (cocompact _) (𝓝 0) := by simpa using tendsto_finset_sum univ fun i _ => (z i).pow 2
    --> this : Tendsto S (cocompact XX) (𝓝 0)
    exact this.eventually (cut0 n)
  have D n x v : fderiv ℝ (g n) x v^2≤∑ i, fderiv ℝ (f i) x v^2 := by
    by_cases h : S x=0
    --> h : S x = 0
    · rw [(Z n x h).fderiv_eq]; simp; /-> ⊢ 0 ≤ ∑ i, (fderiv ℝ (f i) x) v ^ 2 -/ positivity
    --> h : ¬S x = 0
    have a : HasDerivAt (fun t : ℝ => S (x+t • v)) (2*∑ i, f i x*fderiv ℝ (f i) x v) 0 := (HasDerivAt.fun_sum fun i _ => (lineD ((c i).differentiable (by simp)) x v).pow 2).congr_deriv (by simp [mul_sum,mul_assoc])
    have d := (cutD n _).comp 0 (a.sqrt (by simpa using h))
    --> d : HasDerivAt (cut n ∘ fun y => √(S (x + y • v))) ((↑n * √(S (x + 0 • v)) - 1).smoothTransition * ((2 * ∑ i, f i x * (fderiv ℝ (f i) x) v) / (2 * √(S (x + 0 • v))))) 0
    rw [(lineD ((C n).differentiable (by simp)) x v).unique d,mul_pow]
    --> ⊢ (↑n * √(S (x + 0 • v)) - 1).smoothTransition ^ 2 * ((2 * ∑ i, f i x * (fderiv ℝ (f i) x) v) / (2 * √(S (x + 0 • v)))) ^ 2 ≤ ∑ i, (fderiv ℝ (f i) x) v ^ 2
    refine (mul_le_of_le_one_left (sq_nonneg _) (pow_le_one₀ (smoothTransition.nonneg _) (smoothTransition.le_one _))).trans ?_
    --> ⊢ ((2 * ∑ i, f i x * (fderiv ℝ (f i) x) v) / (2 * √(S (x + 0 • v)))) ^ 2 ≤ ∑ i, (fderiv ℝ (f i) x) v ^ 2
    rw [zero_smul,add_zero,mul_div_mul_left _ _ two_ne_zero,div_pow,sq_sqrt (S0 x),div_le_iff₀' ((S0 x).lt_of_ne' h)]
    --> ⊢ (∑ i, f i x * (fderiv ℝ (f i) x) v) ^ 2 ≤ S x * ∑ i, (fderiv ℝ (f i) x) v ^ 2
    exact sum_mul_sq_le_sq_mul_sq _ _ _
  have L (W : XX → ℝ) (m : Measurable W) (v) (h : ∀ i, HI (fun x => W x*f i x^2) v) : Tendsto (fun n => ∫ x, W x*g n x^2) atTop (𝓝 (Fintype.card ι*v)) := by
    have H : HI (fun x => W x*√(S x)^2) (Fintype.card ι*v) := (HI.sum univ fun i _ => h i).to (fun x => by rw [sq_sqrt (S0 x),mul_sum]) (by simp)
    rw [← H.2]
    --> ⊢ Tendsto (fun n => ∫ (x : XX), W x * g n x ^ 2) atTop (𝓝 (∫ (x : XX), (fun x => W x * √(S x) ^ 2) x))
    refine tendsto_integral_of_dominated_convergence _ (fun n => (m.mul ((C n).continuous.measurable.pow_const 2)).aestronglyMeasurable) H.1.norm (fun n => .of_forall fun x => ?_) (.of_forall fun x => ((cutT _).pow 2).const_mul _)
    --> n : ℕ;  x : XX  ⊢ ‖W x * g n x ^ 2‖ ≤ ‖W x * √(S x) ^ 2‖
    simp only [norm_mul,norm_pow]; gcongr
    --> ⊢ ‖g n x‖ ≤ ‖√(S x)‖
    exact (intervalIntegral.norm_integral_le_of_norm_le_const fun _ _ => stb _).trans (by simp)
  have L1 := L (fun _ => 1) measurable_const 1 (by simpa using h1)
  --> L1 : Tendsto (fun n => ∫ (x : XX), 1 * g n x ^ 2) atTop (𝓝 (↑(Fintype.card ι) * 1))
  simp only [one_mul,mul_one] at L1
  --> L1 : Tendsto (fun n => ∫ (x : XX), g n x ^ 2) atTop (𝓝 ↑(Fintype.card ι))
  have L2 := L _ (by rw [funext pot]; fun_prop) V hV
  --> L2 : Tendsto (fun n => ∫ (x : XX), particles.potential x * g n x ^ 2) atTop (𝓝 (↑(Fintype.card ι) * V))
  have p : (0:ℝ)<Fintype.card ι := by exact_mod_cast Fintype.card_pos
  have := le_of_tendsto_of_tendsto (L1.const_mul b) (L2.const_add (Fintype.card ι*T)) ((L1.eventually_const_lt p).mono fun n h => by
    --> n : ℕ;  h : 0 < ∫ (x : XX), g n x ^ 2
    --> ⊢ (fun x => b * ∫ (x_1 : XX), g x x_1 ^ 2) n ≤ (fun x => ↑(Fintype.card ι) * T + ∫ (x_1 : XX), particles.potential x_1 * g x x_1 ^ 2) n
    refine (homog B (C n) (K n) (fun σ x => ?_) h).trans (add_le_add ?_ le_rfl)
    --> σ : PM;  x : Fin 16 → Space  ⊢ g n (x ∘ ⇑σ) = g n x
    · obtain ⟨e,h⟩ := s σ
      --> e : ι ≃ ι;  h : ∀ (i : ι) (x : Fin 16 → Space), f (e i) (x ∘ ⇑σ) = f i x
      simp only [g,S]; rw [← e.sum_comp]; /-> ⊢ cut n √(∑ i, f (e i) (x ∘ ⇑σ) ^ 2) = cut n √(∑ i, f i x ^ 2) -/ simp only [h]
    --> ⊢ ∫ (x : Fin 16 → Space), kinetic particles.mass (g n) x ≤ ↑(Fintype.card ι) * T
    have H := HI.sum univ fun i _ => hT i
    --> H : HI (fun x => ∑ i, kinetic particles.mass (f i) x) (∑ i, T)
    refine (integral_mono_of_nonneg (.of_forall fun x => by simp only [kin,Pi.zero_apply]; positivity) H.1 (.of_forall fun x => ?_)).trans (by simp [H.2])
    --> x : Fin 16 → Space
    --> ⊢ kinetic particles.mass (g n) x ≤ (fun x => ∑ i, kinetic particles.mass (f i) x) x
    simp only [kin]; rw [sum_comm]; refine sum_le_sum fun i _ => ?_
    --> i : Fin 16;  x✝ : i ∈ univ
    --> ⊢ 1 / 2 * ∑ k, DD (g n) i k x ^ 2 ≤ ∑ x_1, 1 / 2 * ∑ k, DD (f x_1) i k x ^ 2
    rw [← mul_sum,sum_comm]; gcongr; /-> k : Fin 3;  a✝ : k ∈ univ  ⊢ DD (g n) i k x ^ 2 ≤ ∑ x_1, DD (f x_1) i k x ^ 2 -/ exact D _ _ _)
  --> this : b * ↑(Fintype.card ι) ≤ ↑(Fintype.card ι) * T + ↑(Fintype.card ι) * V
  nlinarith
lemma upper (F : Facts) {b} (B : ∀ ψ, particles.IsState ψ → b≤particles.energy ψ) : b<hi := by
  refine (symz B wf wfC (wf0 F) (wf1 F) (wfT F) (wfV F) fun σ => ⟨Equiv.mulRight σ,fun τ x => Equiv.prod_comp σ fun i => orb (τ i) (x i)⟩).trans_lt (lt_of_eq_of_lt ?_ F.2.2.1)
  --> ⊢ ∑ i, 1 / 2 * uT ↑i + (∑ i, (∑ j < i, uW ↑i ↑j - ∑ n ∈ range 7, nZ n * uV (↑i) n) + EN) = ∑ i ∈ range 16, (uT i / 2 + (∑ j ∈ range i, uW i j - ∑ n ∈ range 7, nZ n * uV i n)) + EN
  rw [sum_range (n:=16),← add_assoc,← sum_add_distrib]
  --> ⊢ ∑ x, (1 / 2 * uT ↑x + (∑ j < x, uW ↑x ↑j - ∑ n ∈ range 7, nZ n * uV (↑x) n)) + EN = ∑ i, (uT ↑i / 2 + (∑ j ∈ range ↑i, uW (↑i) j - ∑ n ∈ range 7, nZ n * uV (↑i) n)) + EN
  refine congrArg (·+EN) (sum_congr rfl fun i _ => ?_)
  --> i : Fin 16;  x✝ : i ∈ univ
  --> ⊢ 1 / 2 * uT ↑i + (∑ j < i, uW ↑i ↑j - ∑ n ∈ range 7, nZ n * uV (↑i) n) = uT ↑i / 2 + …
  rw [← Nat.Iio_eq_range i,← Fin.map_valEmbedding_Iio,sum_map]; simp only [Fin.valEmbedding_apply]; /-> ⊢ … = uT ↑i / 2 + (∑ j < i, uW ↑i ↑j - ∑ n ∈ range 7, nZ n * uV (↑i) n) -/ ring
lemma both (F : Facts) {a b} (h : a≤lo) (k : hi≤b) : Claim a ∧ ¬Claim b := by
  have L : ∀ e ∈ particles.energy '' {ψ | particles.IsState ψ}, lo≤e := by rintro _ ⟨ψ,S,rfl⟩; /-> ψ : (Fin 16 → Space) → ℝ;  S : ψ ∈ {ψ | particles.IsState ψ}  ⊢ lo ≤ particles.energy ψ -/ exact lower F S
  refine ⟨h.trans (le_csInf ?_ L),fun c => (upper F fun ψ S => le_trans c (csInf_le ⟨_,L⟩ ⟨ψ,S,rfl⟩)).not_ge k⟩
  --> ⊢ (particles.energy '' {ψ | particles.IsState ψ}).Nonempty
  by_contra N
  --> N : ¬(particles.energy '' {ψ | particles.IsState ψ}).Nonempty  ⊢ False
  exact lt_irrefl _ (upper F fun ψ S => (N ⟨_,ψ,S,rfl⟩).elim)
theorem main : Facts → Claim (-171.6889) ∧ ¬Claim (-135.5431) :=
  fun F => both F F.2.2.2.2.2.2.2.2.2.2.1.1 F.2.2.2.2.2.2.2.2.2.2.1.2
```
